# Energy of the cluster BeLiBH₄: bounds proved in Lean

## Problem

I want rigorous lower and upper bounds on the ground-state energy of the cluster BeLiBH₄, in hartree. It has 16 electrons, whose total spin is free. The Hamiltonian is the nonrelativistic Coulomb one, with fixed point nuclei, and the energy includes their repulsion. The Lean file below gives their positions in bohr.

## Result

The exact value is between -63.74572 and -49.04299. The bounds differ by 23% of the size of the lower one.

## The claim in Lean 4

```lean
import Mathlib

open MeasureTheory

abbrev Space := EuclideanSpace ℝ (Fin 3)

/-- `N` quantum particles: their masses, their potential energy, and a condition on their wave function. -/
structure Particles (N : ℕ) where
  mass : Fin N → ℝ
  potential : (Fin N → Space) → ℝ
  Allowed : ((Fin N → Space) → ℝ) → Prop

def Particles.IsState {N : ℕ} (S : Particles N) (ψ : (Fin N → Space) → ℝ) : Prop :=
  ContDiff ℝ (⊤ : ℕ∞) ψ ∧ HasCompactSupport ψ ∧ S.Allowed ψ ∧ ∫ x, ψ x ^ 2 = 1

noncomputable def kinetic {N : ℕ} (mass : Fin N → ℝ) (ψ : (Fin N → Space) → ℝ)
    (x : Fin N → Space) : ℝ :=
  ∑ i, ∑ k, fderiv ℝ ψ x (Pi.single i (EuclideanSpace.single k 1)) ^ 2 / (2 * mass i)

noncomputable def Particles.energy {N : ℕ} (S : Particles N) (ψ : (Fin N → Space) → ℝ) : ℝ :=
  ∫ x, (kinetic S.mass ψ x + S.potential x * ψ x ^ 2)

noncomputable def Particles.groundEnergy {N : ℕ} (S : Particles N) : ℝ :=
  sInf (S.energy '' {ψ | S.IsState ψ})

/-- The Pauli principle for electrons, of which the first `up` have spin up and the rest spin down. -/
def Pauli {N : ℕ} (up : ℕ) (ψ : (Fin N → Space) → ℝ) : Prop :=
  ∀ i j : Fin N, i ≠ j → (i.val < up ↔ j.val < up) → ∀ x, ψ (x ∘ Equiv.swap i j) = -ψ x

/-- The Coulomb energy of electrons at `x`, among nuclei given as (charge, position). -/
noncomputable def coulomb {N : ℕ} (nuclei : List (ℝ × Space)) (x : Fin N → Space) : ℝ :=
  ∑ i, ((∑ j ∈ Finset.Iio i, 1 / ‖x i - x j‖) - (nuclei.map fun n => n.1 / ‖x i - n.2‖).sum)

/-- The Coulomb repulsion of the nuclei, with each pair counted once. -/
noncomputable def nuclearRepulsion : List (ℝ × Space) → ℝ
  | [] => 0
  | n :: rest => (rest.map fun m => n.1 * m.1 / ‖n.2 - m.2‖).sum + nuclearRepulsion rest

/-- `N` electrons, `up` of them with spin up, among fixed nuclei. -/
noncomputable def molecule (N up : ℕ) (nuclei : List (ℝ × Space)) : Particles N where
  mass _ := 1
  potential x := coulomb nuclei x + nuclearRepulsion nuclei
  Allowed := Pauli up

/-- The same particles, with a further condition on their wave function. -/
def Particles.restrict {N : ℕ} (S : Particles N) (P : ((Fin N → Space) → ℝ) → Prop) : Particles N :=
  { S with Allowed := fun ψ => S.Allowed ψ ∧ P ψ }

/-- The same particles, with `V` added to their potential energy. -/
def Particles.perturb {N : ℕ} (S : Particles N) (V : (Fin N → Space) → ℝ) : Particles N :=
  { S with potential := fun x => S.potential x + V x }

/-- The energy levels, by the min-max principle. They are counted from 0, with multiplicity. -/
noncomputable def Particles.level {N : ℕ} (S : Particles N) (k : ℕ) : ℝ :=
  sInf {E | ∃ ψ : Fin (k + 1) → (Fin N → Space) → ℝ, ∀ c : Fin (k + 1) → ℝ, ∑ a, c a ^ 2 = 1 →
    S.IsState (∑ a, c a • ψ a) ∧ S.energy (∑ a, c a • ψ a) ≤ E}

noncomputable def mean {N : ℕ} (f ψ : (Fin N → Space) → ℝ) : ℝ :=
  ∫ x, f x * ψ x ^ 2

/-- The value of `A` in the ground state, or its least value if there are several: the lower limit of
`A ψ` as the energy of `ψ` tends to the lowest. -/
noncomputable def Particles.groundValue {N : ℕ} (S : Particles N) (A : ((Fin N → Space) → ℝ) → ℝ) : ℝ :=
  sSup {a | ∃ ε > 0, ∀ ψ, S.IsState ψ → S.energy ψ ≤ S.groundEnergy + ε → a ≤ A ψ}

noncomputable def nuclei : List (ℝ × Space) :=
  [(5, !₂[0.694, -1.176, 0]), (4, !₂[-1.963, 0.559, 0]), (3, !₂[2.537, 2.533, 0]),
   (1, !₂[2.568, -2.446, 0]), (1, !₂[-4.25, 1.64, 0]), (1, !₂[-0.775, -1.574, 1.818]),
   (1, !₂[-0.775, -1.574, -1.818])]

noncomputable def quantity : ℝ :=
  (molecule 16 8 nuclei).groundEnergy

def Claim (bound : ℝ) : Prop :=
  bound ≤ quantity
```

## Numerical facts

These assertions were checked in ball arithmetic. The proof assumes them, as the proposition `Facts` about exact real numbers, with their definitions in the namespace `Numerics`. A body of `...` stands for an array in the certificate.

```python
# Left out here: 62 repetitive lines, which define qm_gauss_derivative, qm_gauss_coefficient, qm_boys_down, qm_hermite_coulomb, qm_expansion, qm_product, qm_overlap, qm_slopes, qm_triple.

def ZZ(a:Nat)->Real:
    return (5 if a==0 else 4 if a==1 else 3 if a==2 else 1 if a==3 else 1 if a==4 else 1 if a==5 else 1)
def XX(a:Nat,k:Nat)->Real:
    return ((0.694 if k==0 else -1.176 if k==1 else 0) if a==0 else (-1.963 if k==0 else 0.559 if k==1 else 0) if a==1 else (2.537 if k==0 else 2.533 if k==1 else 0) if a==2 else (2.568 if k==0 else -2.446 if k==1 else 0) if a==3 else (-4.25 if k==0 else 1.64 if k==1 else 0) if a==4 else (-0.775 if k==0 else -1.574 if k==1 else 1.818) if a==5 else (-0.775 if k==0 else -1.574 if k==1 else -1.818))
def ww(a:Nat,j:Nat)->Real: ...
def uu(a:Nat,j:Nat)->Real: ...
vnn=sum(ZZ(a)*ZZ(b)/sqrt(sum((XX(a,k)-XX(b,k))**2 for k in range(3))) for a in range(7) for b in range(a))

def pp(a:Nat,i:Nat)->Real: ...
def oo(a:Nat,l:Nat,i:Nat,k:Nat)->Real: ...
def sl(a:Nat,l:Nat,i:Nat,k:Nat)->Real:
    return 2048*(oo(a,l,i+1,k)-oo(a,l,i,k))
def ff(a:Nat,l:Nat,i:Nat)->Real:
    return pp(a,i)*(real(i)/2048)**2 if l==0 else 0
def marg(w:Real,u:Real,z:Real,l:Real,f:Real,a:Real,b:Real,c:Real,A:Real,B:Real,C:Real,x:Real,t:Real)->Real:
    r=x+t
    p=r**2*u-z*r+w*l*(l+1)/2-(a+A*t)-r*A-2*r*(b+B*t)*f-abs(u-2*B*f)/4194304-2*(a+A*t)**2/w
    q=-(b+B*t)-r*B-(c+C*t)*f-2*(a+A*t)*(b+B*t)/w
    s=-C-2*(b+B*t)**2/w
    return min(s,p*s-q**2)
def mg(a:Nat,l:Nat,i:Nat,t:Real)->Real:
    return marg(ww(a,i//16),uu(a,i//16),ZZ(a),l,ff(a,l,i),oo(a,l,i,0),oo(a,l,i,1),oo(a,l,i,2),sl(a,l,i,0),sl(a,l,i,1),sl(a,l,i,2),real(i)/2048,t)
def nrm(a:Nat)->Real:
    return sum((pp(a,i)*(real(i)/2048))**2/2048 for i in range(16384))
assert all(0<ww(a,j) for a in range(7) for j in range(1024))
assert all(0<mg(a,l,i,0) and 0<mg(a,l,i,1/2048) for a in range(7) for l in range(2) for i in range(16384))
assert all(oo(a,l,16384,0)==0 and oo(a,l,16384,1)==0 and oo(a,l,16384,2)<=0 for a in range(7) for l in range(2))

def qq(a:Nat,k:Nat)->Real: ...
def sv(s:Nat)->Real: ...
def vv(k:Nat)->Real: ...
def sof(m:Real,r:Real)->Real:
    return 2*m/sqrt(pi)*boys(0,m**2*r)
@table(64,10,8192)
def sft(s:Nat,k:Nat,j:Nat)->Real:
    return sof(1/sqrt(sv(s)+vv(k)),((real(j)+1)/128)**2)
@table(7,65,8193)
def DD(a:Nat,s:Nat,j:Nat)->Real:
    return (ww(a,j) if j<1024 else 0) if s==64 else (uu(a,j) if j<1024 else ZZ(a)/(real(j)/128))-sum(qq(a,k)*(sft(s,k,j) if j<8192 else 0) for k in range(10))
@table(16,7,8193,65)
def win(l:Nat,a:Nat,j:Nat,s:Nat)->Real:
    return max(DD(a,s,j),DD(a,s,min(j+1,8192))) if l==0 else max(win(l-1,a,j,s),win(l-1,a,min(j+2**(l-1),8192),s))
@table(65)
def cap(s:Nat)->Real:
    return 1 if s==64 else 0.4987-1/sqrt(2*pi*sv(s))
def bis(n:Nat,b:Nat,x:Real)->Nat:
    return b if n==0 else bis(n-1,b if x<b+2**(n-1) else b+2**(n-1),x)
def low(x:Real)->Nat:
    j=min(bis(14,0,x),8192)
    return j if (j==0 or j<=x) and (j==8192 or x<real(j)+1) else 9999
def leaf(m:Nat,l:Nat,x:Real,y:Real,z:Real)->Nat:
    @table(7)
    def J(a:Nat)->Nat:
        return low(128*sqrt((x-XX(a,0))**2+(y-XX(a,1))**2+(z-XX(a,2))**2)-real(2)**l/2)
    return 1 if sum(J(b)-8192 for b in range(7))==0 and 0<sum(1 if s//64==m and sum(win(l,a,J(a),s) for a in range(7))<=cap(s) else 0 for s in range(65)) else 0
def tree(m:Nat,l:Nat,x:Real,y:Real,z:Real)->Nat:
    h=0.001127*real(2)**l
    return 1 if leaf(m,l,x,y,z)!=0 else 0 if l==0 else prod(tree(m,l-1,x+(2*real(i)-1)*h,y+(2*real(j)-1)*h,z+(2*real(k)-1)*h) for i in range(2) for j in range(2) for k in range(2))
assert all(0<=qq(a,k) for a in range(7) for k in range(10))
assert all(0<sv(s) for s in range(64))
assert all(0<vv(k) for k in range(10))
assert all(tree(m,15,0,0,0)!=0 for m in range(2))

def gg(p:Nat,k:Nat)->Real: ...
def cc(i:Nat,p:Nat)->Real: ...
def ex2(p:Nat,q:Nat)->Real:
    return gg(p,0)+gg(q,0)
@table(101,101,3)
def cen(p:Nat,q:Nat,k:Nat)->Real:
    return (gg(p,0)*gg(p,k+1)+gg(q,0)*gg(q,k+1))/ex2(p,q)
@table(101,101)
def pre(p:Nat,q:Nat)->Real:
    return prod(qm_product(gg(p,0),gg(p,k+1),0,gg(q,0),gg(q,k+1),0,0) for k in range(3))
def ov1(p:Nat,q:Nat,k:Nat)->Real:
    return qm_overlap(gg(p,0),gg(p,k+1),0,gg(q,0),gg(q,k+1),0)
@table(101,101)
def ovl(p:Nat,q:Nat)->Real:
    return prod(ov1(p,q,k) for k in range(3))
def hh1(p:Nat,q:Nat)->Real:
    return sum(prod(qm_slopes(gg(p,0),gg(p,j+1),0,gg(q,0),gg(q,j+1),0) if j==k else ov1(p,q,j) for j in range(3))/2 for k in range(3))
def hh2(p:Nat,q:Nat,a:Nat)->Real:
    return 2*pi/ex2(p,q)*pre(p,q)*boys(0,ex2(p,q)*sum((cen(p,q,k)-XX(a,k))**2 for k in range(3)))
def eri(p:Nat,q:Nat,r:Nat,s:Nat)->Real:
    a=ex2(p,q)
    b=ex2(r,s)
    return 2*pi**2*sqrt(pi/(a+b))/(a*b)*pre(p,q)*pre(r,s)*boys(0,a*b/(a+b)*sum((cen(p,q,k)-cen(r,s,k))**2 for k in range(3)))
@table(5151)
def tA(i:Nat)->Nat:
    return sum(1 if (p+1)*(p+2)//2<=i else 0 for p in range(101))
def tB(i:Nat)->Nat:
    return i-tA(i)*(tA(i)+1)//2
def tI(p:Nat,q:Nat)->Nat:
    return max(p,q)*(max(p,q)+1)//2+min(p,q)
@table(5151,5151)
def tE(i:Nat,j:Nat)->Real:
    return eri(tA(i),tB(i),tA(j),tB(j))
def eri2(p:Nat,q:Nat,r:Nat,s:Nat)->Real:
    return tE(tI(p,q),tI(r,s))
@table(8,8)
def gW(i:Nat,j:Nat)->Real:
    return sum(cc(j,p)*sum(ovl(p,q)*cc(i,q) for q in range(101)) for p in range(101))-sum(gW(k,j)*gW(k,i)/gW(k,k) for k in range(i))
@table(8,101)
def gU(i:Nat,p:Nat)->Real:
    return (cc(i,p)-sum(gW(k,i)/sqrt(gW(k,k))*gU(k,p) for k in range(i)))/sqrt(gW(i,i))
@table(101,101)
def gP(p:Nat,q:Nat)->Real:
    return sum(gU(i,p)*gU(i,q) for i in range(8))
assert all(0<gg(p,0) for p in range(101))
assert all(0<gW(i,i) for i in range(8))
assert show(vnn+sum((gP(p,q)+gP(p,q))*(hh1(p,q)-sum(ZZ(a)*hh2(p,q,a) for a in range(7))) for p in range(101) for q in range(101))+sum(((gP(p,q)+gP(p,q))*(gP(r,s)+gP(r,s))-gP(p,s)*gP(q,r)-gP(p,s)*gP(q,r))*eri2(p,q,r,s) for p in range(101) for q in range(101) for r in range(101) for s in range(101))/2) < -49.04299
assert all(tA(tI(p,q))==max(p,q) and tB(tI(p,q))==min(p,q) for p in range(101) for q in range(101))

selfE=sum(qq(a,k)*sof(1/sqrt(vv(k)+vv(j)),(XX(a,0)-XX(b,0))**2+(XX(a,1)-XX(b,1))**2+(XX(a,2)-XX(b,2))**2)*qq(b,j) for a in range(7) for k in range(10) for b in range(7) for j in range(10))
assert -63.74572<=show(vnn-selfE/2-16*0.4987-2*sum(-oo(a,0,16384,2)*nrm(a) for a in range(7)))
```

The certificate's arrays, by value or by size: ww: 7 × 1024; uu: 7 × 1024; pp: 7 × 16384; oo: 7 × 2 × 16385 × 3; qq: 7 × 10; sv: 64; vv: 10; gg: 101 × 4; cc: 8 × 101.

The calls to `show` printed:

```text
[-49.04299759622566869932374 +/- 1.42e-24]
[-63.71680394656582088605797 +/- 3.67e-24]
```

## Proof

Comments that start with `-->` or `/->` are Lean's own output: what is new in the first goal and its hypotheses before the next tactic, apart from very long entries. In them, … is a subterm that hasn't changed since that goal or hypothesis was last shown.

```lean
-- Left out here: 1212 repetitive declarations (Config, unit, unitOf, …, add_spins).
section
open QM Numerics
noncomputable def PP (a:ℕ):Space := !₂[XX a 0,XX a 1,XX a 2]
lemma nuc : nuclei=nucleiOf 7 ZZ XX := by
  norm_num [nuclei,nucleiOf,List.range_succ,ZZ,XX]
lemma nrep : nuclearRepulsion nuclei=vnn := by
  rw [nuc,nuclearRepulsion_nucleiOf];/-> ⊢ ∑ a ∈ Finset.range 7, ∑ b ∈ Finset.range a, ZZ a * ZZ b / √(∑ k ∈ Finset.range 3, (XX a k - XX b k) ^ 2) = vnn -/ rfl
noncomputable def wf (a:ℕ)(r:ℝ):ℝ := if ⌊128*r⌋₊<1024 then ww a ⌊128*r⌋₊ else 0
noncomputable def vf (a:ℕ)(r:ℝ):ℝ := if ⌊128*r⌋₊<1024 then uu a ⌊128*r⌋₊-ZZ a/r else 0
end

-- Module Rad
def Rad.Facts : Prop :=
  (∀ «a» : ℕ, «a» < (7 : ℕ) → (∀ «j» : ℕ, «j» < (1024 : ℕ) → ((0 : ℝ) < (Numerics.«ww» «a» «j»)))) ∧
  (∀ «a» : ℕ, «a» < (7 : ℕ) → (∀ «l» : ℕ, «l» < (2 : ℕ) → (∀ «i» : ℕ, «i» < (16384 : ℕ) → (((0 : ℝ) < (Numerics.«mg» «a» «l» «i» (0 : ℝ))) ∧ ((0 : ℝ) < (Numerics.«mg» «a» «l» «i» ((1 : ℝ) / (2048 : ℝ)))))))) ∧
  (∀ «a» : ℕ, «a» < (7 : ℕ) → (∀ «l» : ℕ, «l» < (2 : ℕ) → (((Numerics.«oo» «a» «l» (16384 : ℕ) (0 : ℕ)) = (0 : ℝ)) ∧ (((Numerics.«oo» «a» «l» (16384 : ℕ) (1 : ℕ)) = (0 : ℝ)) ∧ ((Numerics.«oo» «a» «l» (16384 : ℕ) (2 : ℕ)) ≤ (0 : ℝ)))))) ∧
  True
section
open QM Numerics
lemma schur2 {p q s:ℝ}(h:0< min s (p*s-q^2))(R m:ℝ):0≤p*R^2+2*q*R*m+s*m^2 := by
  obtain ⟨a,b⟩:=lt_min_iff.1 h
  --> a : 0 < s;  b : 0 < p * s - q ^ 2
  apply nonneg_of_mul_nonneg_right _ a
  --> ⊢ 0 ≤ s * (p * R ^ 2 + 2 * q * R * m + s * m ^ 2)
  nlinarith [sq_nonneg (q*R+s*m),mul_nonneg b.le (sq_nonneg R)]
lemma cellpt {w u z l f a b c A B C x:ℝ}(hw:0<w)
 (h:0< marg w u z l f a b c A B C x 0 ∧ 0< marg w u z l f a b c A B C x (1/2048))
 (t D R m:ℝ)(h0:0≤t)(h1:t≤1/2048):
 0≤w/2*D^2-2*D*((a+A*t)*R+(b+B*t)*m)+((x+t)^2*u-z*(x+t)+w*l*(l+1)/2-(a+A*t)-(x+t)*A-2*(x+t)*(b+B*t)*f)*R^2-2*((b+B*t)+(x+t)*B+(c+C*t)*f)*R*m-C*m^2 := by
  have k:∀t,0< marg w u z l f a b c A B C x t → 0≤w/2*D^2-2*D*((a+A*t)*R+(b+B*t)*m)+((x+t)^2*u-z*(x+t)+w*l*(l+1)/2-(a+A*t)-(x+t)*A-2*(x+t)*(b+B*t)*f-|u-2*B*f|/4194304)*R^2-2*((b+B*t)+(x+t)*B+(c+C*t)*f)*R*m-C*m^2:=by
    intro t h
    --> h0 : 0 ≤ t✝;  h1 : t✝ ≤ 1 / 2048;  h : 0 < marg w u z l f a b c A B C x t
    refine (add_nonneg (schur2 h R m) (show 0≤w/2*(D-2*((a+A*t)*R+(b+B*t)*m)/w)^2 by positivity)).trans_eq ?_
    generalize |u-2*B*f|=y
    --> y : ℝ  ⊢ (long)
    field_simp;ring
  have p:=sub_nonneg.2 h1
  --> p : 0 ≤ 1 / 2048 - t
  have e:0≤1/4194304-t*(1/2048-t):=by nlinarith
  linear_combination 2048*mul_nonneg p (k _ h.1)+2048*mul_nonneg h0 (k _ h.2)+mul_nonneg (mul_nonneg (mul_nonneg h0 p) (sub_nonneg.2 (le_abs_self (u-2*B*f)))) (sq_nonneg R)+mul_nonneg (mul_nonneg e (abs_nonneg (u-2*B*f))) (sq_nonneg R)
lemma cellint {w u z l f a b c A B C x y:ℝ}(hw:0<w)
 (h:0< marg w u z l f a b c A B C x 0 ∧ 0< marg w u z l f a b c A B C x (1/2048))
 {R:ℝ→ℝ}(hR:Test R)(m n:ℝ)(hy:y=x+1/2048)(hn:n=m+∫r in x..y,f*R r):
 y*((a+A/2048)*R y^2+2*(b+B/2048)*R y*n)+(c+C/2048)*n^2-(x*(a*R x^2+2*b*R x*m)+c*m^2)≤∫r in x..y,w*((r^2*deriv R r^2+l*(l+1)*R r^2)/2)+(r^2*u-z*r)*R r^2 := by
  have c0:=hR.smooth.continuous
  --> c0 : Continuous R
  have c1:=hR.smooth.continuous_deriv (by simp)
  --> c1 : Continuous (deriv R)
  have d:=fun r=>(hR.smooth.differentiable (by simp) r).hasDerivAt
  --> d : ∀ (r : ℝ), HasDerivAt R (deriv R r) r
  have M:=fun r=>((show Continuous fun r=>f*R r by fun_prop).integral_hasStrictDerivAt x r).hasDerivAt.const_add m
  --> M : ∀ (r : ℝ), HasDerivAt (fun x_1 => m + ∫ (x : ℝ) in x..x_1, f * R x) (f * R r) r
  have L:=fun a A r:ℝ=>(((hasDerivAt_id' r).sub_const x).const_mul A).const_add a
  --> L : ∀ (a A r : ℝ), HasDerivAt (fun x_1 => a + A * (x_1 - x)) (A * 1) r
  have D:=fun r=>((hasDerivAt_id' r).fun_mul (((L a A r).fun_mul ((d r).fun_pow 2)).fun_add ((((L b B r).const_mul 2).fun_mul (d r)).fun_mul (M r)))).fun_add ((L c C r).fun_mul ((M r).fun_pow 2))
  refine le_trans (le_of_eq ?_) (intervalIntegral.sub_le_integral_of_hasDeriv_right_of_le (by linarith) (fun r _=>(D r).continuousAt.continuousWithinAt) (fun r _=>(D r).hasDerivWithinAt) (Continuous.integrableOn_Icc (by fun_prop)) fun r hr=>?_)
  --> ⊢ … = y * ((a + A * (y - x)) * R y ^ 2 + 2 * (b + B * (y - x)) * R y * (m + ∫ (x : ℝ) in x..y, f * R x)) + (c + C * (y - x)) * (m + ∫ (x : ℝ) in x..y, f * R x) ^ 2 - (x * ((a + A * (x - x)) * R x ^ 2 + 2 * (b + B * (x - x)) * R x * (m + ∫ (x : ℝ) in x..x, f * R x)) + (c + C * (x - x)) * (m + ∫ (x : ℝ) in x..x, f * R x) ^ 2)
  · simp only [←hn,intervalIntegral.integral_same];rw [hy];/-> ⊢ (x + 1 / 2048) * ((a + A / 2048) * R (x + 1 / 2048) ^ 2 + 2 * (b + B / 2048) * R (x + 1 / 2048) * n) + (c + C / 2048) * n ^ 2 - … = (x + 1 / 2048) * ((a + A * (x + 1 / 2048 - x)) * R (x + 1 / 2048) ^ 2 + 2 * (b + B * (x + 1 / 2048 - x)) * R (x + 1 / 2048) * n) + (c + C * (x + 1 / 2048 - x)) * n ^ 2 - (x * ((a + A * (x - x)) * R x ^ 2 + 2 * (b + B * (x - x)) * R x * (m + 0)) + (c + C * (x - x)) * (m + 0) ^ 2) -/ ring
  --> r : ℝ;  hr : r ∈ Set.Ioo x y  ⊢ (long)
  · have:=cellpt hw h (r-x) (r*deriv R r) (R r) (m+∫r in x..r,f*R r) (by linarith [hr.1]) (by linarith [hr.2])
    simp only [Nat.cast_ofNat,Nat.add_one_sub_one,pow_one]
    linear_combination this
lemma flo {i:ℕ}{r:ℝ}(h:r∈Set.Ioo ((i:ℝ)/2048) ((i+1)/2048)):0<r ∧ ⌊2048*r⌋₊=i := by
  have:0<r:=lt_of_le_of_lt (by positivity) h.1
  exact ⟨this,(Nat.floor_eq_iff (by positivity)).2 ⟨by linarith [h.1],by linarith [h.2]⟩⟩
lemma pieces (n:ℕ)(F:ℝ→ℝ)(G:ℕ→ℝ→ℝ)(hG:∀i:ℕ,IntervalIntegrable (G i) volume (i/2048) ((i+1)/2048))
 (h:∀r>0,F r=if ⌊2048*r⌋₊<n then G ⌊2048*r⌋₊ r else 0):
 ∫r in Set.Ioi 0,F r=∑i∈Finset.range n,∫r in (i:ℝ)/2048..(i+1)/2048,G i r := by
  have e:∀i<n,Set.EqOn (G i) F (Set.Ioo ((i:ℝ)/2048) ((i+1)/2048)):=fun i hi r hr=>by rw [h r (flo hr).1,(flo hr).2,if_pos hi]
  have le:∀i:ℕ,(i:ℝ)/2048≤(i+1)/2048:=fun i=>by linarith
  have s:=intervalIntegral.sum_integral_adjacent_intervals (f:=F) (μ:=volume) (a:=fun i:ℕ=>(i:ℝ)/2048) (n:=n) (fun i hi=>by
    --> i : ℕ;  hi : i < n  ⊢ IntervalIntegrable F volume (↑i / 2048) (↑(i + 1) / 2048)
    have:=hG i
    --> this : IntervalIntegrable (G i) volume (↑i / 2048) ((↑i + 1) / 2048)
    push_cast
    --> ⊢ IntervalIntegrable F volume (↑i / 2048) ((↑i + 1) / 2048)
    rw [intervalIntegrable_iff_integrableOn_Ioo_of_le (le i)] at this ⊢
    --> this : IntegrableOn (G i) (Set.Ioo (↑i / 2048) ((↑i + 1) / 2048)) volume
    --> ⊢ IntegrableOn F (Set.Ioo (↑i / 2048) ((↑i + 1) / 2048)) volume
    exact this.congr_fun (e i hi) measurableSet_Ioo)
  --> s : ∑ k ∈ Finset.range n, ∫ (x : ℝ) in ↑k / 2048..↑(k + 1) / 2048, F x = ∫ (x : ℝ) in ↑0 / 2048..↑n / 2048, F x
  push_cast at s
  --> s : ∑ x ∈ Finset.range n, ∫ (x : ℝ) in ↑x / 2048..(↑x + 1) / 2048, F x = ∫ (x : ℝ) in 0 / 2048..↑n / 2048, F x
  rw [zero_div,intervalIntegral.integral_of_le (by positivity)] at s
  --> s : … = ∫ (x : ℝ) in Set.Ioc 0 (↑n / 2048), F x ∂volume
  rw [setIntegral_eq_of_subset_of_forall_diff_eq_zero (s:=Set.Ioc 0 ((n:ℝ)/2048)) measurableSet_Ioi Set.Ioc_subset_Ioi_self,←s]
  --> ⊢ ∑ x ∈ Finset.range n, ∫ (x : ℝ) in ↑x / 2048..(↑x + 1) / 2048, F x = …
  · refine Finset.sum_congr rfl fun i hi=>?_
    --> i : ℕ;  hi : i ∈ Finset.range n
    --> ⊢ ∫ (x : ℝ) in ↑i / 2048..(↑i + 1) / 2048, F x = ∫ (r : ℝ) in ↑i / 2048..(↑i + 1) / 2048, G i r
    simp only [intervalIntegral.integral_of_le (le i),integral_Ioc_eq_integral_Ioo]
    --> ⊢ ∫ (x : ℝ) in Set.Ioo (↑i / 2048) ((↑i + 1) / 2048), F x ∂volume = ∫ (r : ℝ) in Set.Ioo (↑i / 2048) ((↑i + 1) / 2048), G i r ∂volume
    exact (setIntegral_congr_fun measurableSet_Ioo (e i (by simpa using hi))).symm
  --> ⊢ ∀ x ∈ Set.Ioi 0 \ Set.Ioc 0 (↑n / 2048), F x = 0
  · intro r hr
    --> r : ℝ;  hr : r ∈ Set.Ioi 0 \ Set.Ioc 0 (↑n / 2048)  ⊢ F r = 0
    have:(n:ℝ)/2048<r:=not_le.1 fun k=>hr.2 ⟨hr.1,k⟩
    rw [h r hr.1,if_neg (not_lt.2 (Nat.le_floor (by linarith)))]
noncomputable def mom (a l n:ℕ)(R:ℝ→ℝ):=∑i∈Finset.range n,∫r in (i:ℝ)/2048..(i+1)/2048,ff a l i*R r
lemma radb (h:Rad.Facts){a l:ℕ}(ha:a<7)(hl:l<2){R:ℝ→ℝ}(hR:Test R):oo a l 16384 2*mom a l 16384 R^2≤radialEnergy (wf a) (vf a) l R := by
  have c0:=hR.smooth.continuous
  --> c0 : Continuous R
  have c1:=hR.smooth.continuous_deriv (by simp)
  --> c1 : Continuous (deriv R)
  let G:=fun (i:ℕ)(r:ℝ)=>ww a (i/16)*((r^2*deriv R r^2+l*(l+1)*R r^2)/2)+(r^2*uu a (i/16)-ZZ a*r)*R r^2
  have k:∀n:ℕ,n≤16384→(n:ℝ)/2048*(oo a l n 0*R (n/2048)^2+2*oo a l n 1*R (n/2048)*mom a l n R)+oo a l n 2*mom a l n R^2≤∑i∈Finset.range n,∫r in (i:ℝ)/2048..(i+1)/2048,G i r:=by
    intro n hn
    --> n : ℕ;  hn : n ≤ 16384
    induction n with
    --> hn : 0 ≤ 16384
    --> ⊢ ↑0 / 2048 * (oo a l 0 0 * R (↑0 / 2048) ^ 2 + 2 * oo a l 0 1 * R (↑0 / 2048) * mom a l 0 R) + oo a l 0 2 * mom a l 0 R ^ 2 ≤ ∑ i ∈ Finset.range 0, …
    | zero=>simp [mom]
    | succ n ih=>
      --> ih : n ≤ 16384 → ↑n / 2048 * (oo a l n 0 * R (↑n / 2048) ^ 2 + 2 * oo a l n 1 * R (↑n / 2048) * mom a l n R) + oo a l n 2 * mom a l n R ^ 2 ≤ ∑ i ∈ Finset.range n, ∫ (r : ℝ) in ↑i / 2048..(↑i + 1) / 2048, G i r
      --> hn : n + 1 ≤ 16384
      --> ⊢ ↑(n + 1) / 2048 * (oo a l (n + 1) 0 * R (↑(n + 1) / 2048) ^ 2 + 2 * oo a l (n + 1) 1 * R (↑(n + 1) / 2048) * mom a l (n + 1) R) + oo a l (n + 1) 2 * mom a l (n + 1) R ^ 2 ≤ ∑ i ∈ Finset.range (n + 1), …
      have:=cellint (y:=(n+1)/2048) (h.1 a ha (n/16) (by omega)) (h.2.1 a ha l hl n hn) hR (mom a l n R) (mom a l (n+1) R) (by ring) (Finset.sum_range_succ _ _)
      rw [Finset.sum_range_succ];push_cast
      --> ⊢ (↑n + 1) / 2048 * (oo a l (n + 1) 0 * R ((↑n + 1) / 2048) ^ 2 + 2 * oo a l (n + 1) 1 * R ((↑n + 1) / 2048) * mom a l (n + 1) R) + … ≤ (∑ x ∈ Finset.range n, ∫ (r : ℝ) in ↑x / 2048..(↑x + 1) / 2048, G x r) + ∫ (r : ℝ) in ↑n / 2048..(↑n + 1) / 2048, G n r
      unfold sl at this
      linear_combination this+ih (by omega)
  rw [radialEnergy,pieces 16384 _ G (fun i=>Continuous.intervalIntegrable (by fun_prop) _ _)]
  --> ⊢ … ≤ ∑ i ∈ Finset.range 16384, ∫ (r : ℝ) in ↑i / 2048..(↑i + 1) / 2048, G i r
  · simpa only [(h.2.2.1 a ha l hl).1,(h.2.2.1 a ha l hl).2.1,mul_zero,zero_mul,zero_add] using k _ le_rfl
  --> ⊢ ∀ r > 0, wf a r * ((r ^ 2 * deriv R r ^ 2 + ↑l * (↑l + 1) * R r ^ 2) / 2) + r ^ 2 * vf a r * R r ^ 2 = if ⌊2048 * r⌋₊ < 16384 then G ⌊2048 * r⌋₊ r else 0
  · intro r hr
    --> r : ℝ;  hr : r > 0
    have e:⌊128*r⌋₊=⌊2048*r⌋₊/16:=by rw [←Nat.floor_div_natCast];congr 1;push_cast;/-> ⊢ 128 * r = 2048 * r / 16 -/ ring
    simp only [wf,vf,e,G,show ⌊2048*r⌋₊/16<1024↔⌊2048*r⌋₊<16384 by omega]
    --> ⊢ (if ⌊2048 * r⌋₊ < 16384 then ww a (⌊2048 * r⌋₊ / 16) else 0) * … + (r ^ 2 * if ⌊2048 * r⌋₊ < 16384 then uu a (⌊2048 * r⌋₊ / 16) - ZZ a / r else 0) * R r ^ 2 = if ⌊2048 * r⌋₊ < 16384 then ww a (⌊2048 * r⌋₊ / 16) * ((r ^ 2 * deriv R r ^ 2 + ↑l * (↑l + 1) * R r ^ 2) / 2) + (r ^ 2 * uu a (⌊2048 * r⌋₊ / 16) - ZZ a * r) * R r ^ 2 else 0
    split_ifs
    --> h✝ : ⌊2048 * r⌋₊ < 16384
    --> ⊢ … + r ^ 2 * (uu a (⌊2048 * r⌋₊ / 16) - ZZ a / r) * R r ^ 2 = ww a (⌊2048 * r⌋₊ / 16) * ((r ^ 2 * deriv R r ^ 2 + ↑l * (↑l + 1) * R r ^ 2) / 2) + …
    · field_simp
    --> h✝ : ¬⌊2048 * r⌋₊ < 16384
    --> ⊢ 0 * ((r ^ 2 * deriv R r ^ 2 + ↑l * (↑l + 1) * R r ^ 2) / 2) + r ^ 2 * 0 * R r ^ 2 = 0
    · simp
noncomputable def stp (n:ℕ)(c:ℝ)(g:ℕ→ℝ)(r:ℝ):ℝ:=if ⌊c*r⌋₊<n then g ⌊c*r⌋₊ else 0
@[fun_prop] lemma stpm (n c g):Measurable (stp n c g):=
  (measurable_from_nat (f:=fun i=>if i<n then g i else 0)).comp (measurable_const_mul c).nat_floor
lemma stpb (n c g):∃B,∀r,|stp n c g r|≤B:=⟨∑i∈Finset.range n,|g i|,fun r=>by
  --> ⊢ |stp n c g r| ≤ ∑ i ∈ Finset.range n, |g i|
  unfold stp;split_ifs with h
  --> h : ⌊c * r⌋₊ < n  ⊢ |g ⌊c * r⌋₊| ≤ ∑ i ∈ Finset.range n, |g i|
  · exact Finset.single_le_sum (f:=fun i=>|g i|) (fun _ _=>abs_nonneg _) (Finset.mem_range.2 h)
  --> h : ¬⌊c * r⌋₊ < n  ⊢ |0| ≤ ∑ i ∈ Finset.range n, |g i|
  · rw [abs_zero];/-> ⊢ 0 ≤ ∑ i ∈ Finset.range n, |g i| -/ positivity⟩
lemma stpl (n c g){f:ℝ→ℝ}(hf:Continuous f):LocallyIntegrable fun r=>stp n c g r*f r:=by
  obtain ⟨B,h⟩:=stpb n c g
  --> B : ℝ;  h : ∀ (r : ℝ), |stp n c g r| ≤ B
  exact locallyIntegrable_iff.2 fun k hk=>(hf.continuousOn.integrableOn_compact hk).bdd_mul (stpm n c g).aestronglyMeasurable (.of_forall h)
lemma stpw (n c g)(p:Space){f:Space→ℝ}(hf:Weight f):Weight fun x=>stp n c g ‖x-p‖*f x:=by
  obtain ⟨B,h⟩:=stpb n c g
  --> B : ℝ;  h : ∀ (r : ℝ), |stp n c g r| ≤ B
  obtain ⟨k,hk⟩:=hf
  --> k : ℕ;  hk : Integrable (fun x => f x / (1 + ‖x‖) ^ k) volume
  refine ⟨k,?_⟩
  --> ⊢ Integrable (fun x => (fun x => stp n c g ‖x - p‖ * f x) x / (1 + ‖x‖) ^ k) volume
  simp only [mul_div_assoc]
  --> ⊢ Integrable (fun x => stp n c g ‖x - p‖ * (f x / (1 + ‖x‖) ^ k)) volume
  exact hk.bdd_mul (Measurable.aestronglyMeasurable (by fun_prop)) (.of_forall fun x=>h _)
lemma vfe (a):vf a=fun r=>stp 1024 128 (uu a) r*1-stp 1024 128 (fun _=>ZZ a) r*(1/r):=by
  ext r;unfold vf stp;/-> r : ℝ  ⊢ (if ⌊128 * r⌋₊ < 1024 then uu a ⌊128 * r⌋₊ - ZZ a / r else 0) = (if ⌊128 * r⌋₊ < 1024 then uu a ⌊128 * r⌋₊ else 0) * 1 - (if ⌊128 * r⌋₊ < 1024 then (fun x => ZZ a) ⌊128 * r⌋₊ else 0) * (1 / r) -/ split_ifs <;> ring
@[fun_prop] lemma wfw (a):Weight fun x=>wf a ‖x-PP a‖:=by
  simpa only [mul_one,stp,wf] using stpw 1024 128 (ww a) (PP a) (.const 1)
@[fun_prop] lemma vfw (a):Weight fun x=>vf a ‖x-PP a‖:=by
  rw [vfe];/-> ⊢ Weight fun x => (fun r => stp 1024 128 (uu a) r * 1 - stp 1024 128 (fun x => ZZ a) r * (1 / r)) ‖x - PP a‖ -/ exact Weight.sub (stpw _ _ _ _ (by fun_prop)) (stpw _ _ _ _ (by fun_prop))
noncomputable def phi (a:ℕ)(r:ℝ):=stp 16384 2048 (pp a) r*((⌊2048*r⌋₊:ℝ)/2048/r)^2
noncomputable def orb (a:ℕ)(x:Space):=timesHarmonic (phi a) 0 0 (x-PP a)
lemma rap (a)(p:Space):Rapid fun x=>timesHarmonic (phi a) 0 0 (x-p):=by
  have c:Continuous (solidHarmonic 0 0):=by fun_prop
  obtain ⟨C,hC⟩:=(isCompact_closedBall (0:Space) 1).exists_bound_of_continuousOn c.continuousOn
  --> C : ℝ;  hC : ∀ x ∈ Metric.closedBall 0 1, ‖solidHarmonic 0 0 x‖ ≤ C
  obtain ⟨B,hB⟩:=stpb 16384 2048 (pp a)
  --> B : ℝ;  hB : ∀ (r : ℝ), |stp 16384 2048 (pp a) r| ≤ B
  have b0:=(abs_nonneg _).trans (hB 0)
  --> b0 : 0 ≤ B
  have c0:=(norm_nonneg _).trans (hC 0 (by simp))
  --> c0 : 0 ≤ C
  refine ⟨by unfold timesHarmonic phi;fun_prop,fun n=>⟨(9+‖p‖)^n*(B*1^2*C),fun x=>?_⟩⟩
  --> n : ℕ;  x : Space
  --> ⊢ (1 + ‖x‖) ^ n * |timesHarmonic (phi a) 0 0 (x - p)| ≤ (9 + ‖p‖) ^ n * (B * 1 ^ 2 * C)
  unfold timesHarmonic phi
  --> ⊢ (1 + ‖x‖) ^ n * |stp 16384 2048 (pp a) ‖x - p‖ * (↑⌊2048 * ‖x - p‖⌋₊ / 2048 / ‖x - p‖) ^ 2 * solidHarmonic 0 0 (‖x - p‖⁻¹ • (x - p))| ≤ (9 + ‖p‖) ^ n * (B * 1 ^ 2 * C)
  by_cases h:⌊2048*‖x-p‖⌋₊<16384
  --> h : ⌊2048 * ‖x - p‖⌋₊ < 16384
  · have:=Nat.lt_of_floor_lt h
    --> this : 2048 * ‖x - p‖ < ↑16384
    push_cast at this
    --> this : 2048 * ‖x - p‖ < 16384
    rw [abs_mul,abs_mul,abs_sq]
    --> ⊢ (1 + ‖x‖) ^ n * (|stp 16384 2048 (pp a) ‖x - p‖| * … * |…|) ≤ (9 + ‖p‖) ^ n * (B * 1 ^ 2 * C)
    gcongr ?_^n*(?_*?_^2*?_)
    --> ⊢ 1 + ‖x‖ ≤ 9 + ‖p‖
    · linarith [norm_sub_norm_le x p]
    --> ⊢ |stp 16384 2048 (pp a) ‖x - p‖| ≤ B
    · exact hB _
    --> ⊢ ↑⌊2048 * ‖x - p‖⌋₊ / 2048 / ‖x - p‖ ≤ 1
    · exact div_le_one_of_le₀ (by linarith [Nat.floor_le (show 0≤2048*‖x-p‖ by positivity)]) (norm_nonneg _)
    --> ⊢ |solidHarmonic 0 0 (‖x - p‖⁻¹ • (x - p))| ≤ C
    · exact hC _ (by simp [norm_smul,inv_mul_le_one])
  --> h : ¬⌊2048 * ‖x - p‖⌋₊ < 16384
  · simp only [stp,if_neg h,zero_mul,abs_zero,mul_zero];/-> ⊢ 0 ≤ (9 + ‖p‖) ^ n * (B * 1 ^ 2 * C) -/ positivity
@[fun_prop] lemma orbr (a):Rapid (orb a):=rap a _
lemma orbn (a):∫x,orb a x^2≤nrm a:=by
  have r:=rap a 0
  --> r : Rapid fun x => timesHarmonic (phi a) 0 0 (x - 0)
  simp only [sub_zero] at r
  --> r : Rapid fun x => timesHarmonic (phi a) 0 0 x
  simp only [orb,sq]
  --> ⊢ ∫ (x : Space), timesHarmonic (phi a) 0 0 (x - PP a) * timesHarmonic (phi a) 0 0 (x - PP a) ≤ nrm a
  rw [integral_sub_right_eq_self (fun x=>timesHarmonic (phi a) 0 0 x*timesHarmonic (phi a) 0 0 x),integral_timesHarmonic_mul_timesHarmonic (by simp) (by simp) (by fun_prop),if_pos ⟨rfl,rfl⟩]
  --> ⊢ ∫ (r : ℝ) in Set.Ioi 0, r ^ 2 * (phi a r * phi a r) ≤ nrm a
  let G:=fun (i:ℕ)(r:ℝ)=>(pp a i*(i/2048))^2*((i:ℝ)/2048/r)^2
  have I:∀i:ℕ,IntervalIntegrable (G i) volume (i/2048) ((i+1)/2048):=by
    intro i
    --> i : ℕ
    rcases i.eq_zero_or_pos with rfl|hi
    --> ⊢ IntervalIntegrable (G 0) volume (↑0 / 2048) ((↑0 + 1) / 2048)
    · simp [G]
    --> hi : i > 0
    refine ContinuousOn.intervalIntegrable_of_Icc (by linarith) fun r hr=>ContinuousAt.continuousWithinAt ?_
    --> r : ℝ;  hr : r ∈ Set.Icc (↑i / 2048) ((↑i + 1) / 2048)  ⊢ ContinuousAt (G i) r
    have:r≠0:=(lt_of_lt_of_le (by positivity) hr.1).ne'
    fun_prop (disch:=assumption)
  rw [pieces 16384 _ G I,nrm]
  --> ⊢ ∑ i ∈ Finset.range 16384, ∫ (r : ℝ) in ↑i / 2048..(↑i + 1) / 2048, G i r ≤ ∑ i ∈ Finset.range 16384, (pp a i * (↑i / 2048)) ^ 2 / 2048
  · refine Finset.sum_le_sum fun i _=>?_
    --> i : ℕ;  x✝ : i ∈ Finset.range 16384
    --> ⊢ ∫ (r : ℝ) in ↑i / 2048..(↑i + 1) / 2048, G i r ≤ (pp a i * (↑i / 2048)) ^ 2 / 2048
    refine (intervalIntegral.integral_mono_on (g:=fun _=>(pp a i*(i/2048))^2) (by linarith) (I i) intervalIntegrable_const fun r hr=>?_).trans_eq (by simp;/-> ⊢ ((↑i + 1) / 2048 - ↑i / 2048) * (pp a i * (↑i / 2048)) ^ 2 = (pp a i * (↑i / 2048)) ^ 2 / 2048 -/ ring)
    --> r : ℝ;  hr : r ∈ Set.Icc (↑i / 2048) ((↑i + 1) / 2048)  ⊢ G i r ≤ (pp a i * (↑i / 2048)) ^ 2
    have:0≤r:=le_trans (by positivity) hr.1
    exact mul_le_of_le_one_right (sq_nonneg _) (pow_le_one₀ (by positivity) (div_le_one_of_le₀ hr.1 this))
  --> ⊢ ∀ r > 0, r ^ 2 * (phi a r * phi a r) = if ⌊2048 * r⌋₊ < 16384 then G ⌊2048 * r⌋₊ r else 0
  · intro r hr;simp only [phi,stp,G];split_ifs
    --> r : ℝ;  hr : r > 0;  h✝ : ⌊2048 * r⌋₊ < 16384
    --> ⊢ r ^ 2 * (pp a ⌊2048 * r⌋₊ * (↑⌊2048 * r⌋₊ / 2048 / r) ^ 2 * (pp a ⌊2048 * r⌋₊ * (↑⌊2048 * r⌋₊ / 2048 / r) ^ 2)) = (pp a ⌊2048 * r⌋₊ * (↑⌊2048 * r⌋₊ / 2048)) ^ 2 * (↑⌊2048 * r⌋₊ / 2048 / r) ^ 2
    · field_simp
    --> r : ℝ;  hr : r > 0;  h✝ : ¬⌊2048 * r⌋₊ < 16384
    --> ⊢ r ^ 2 * (0 * (↑⌊2048 * r⌋₊ / 2048 / r) ^ 2 * (0 * (↑⌊2048 * r⌋₊ / 2048 / r) ^ 2)) = 0
    · simp
lemma atomb (h:Rad.Facts){a:ℕ}(ha:a<7){u:Space→ℝ}(hu:Test u):oo a 0 16384 2*(∫x,orb a x*u x)^2≤∫x,wf a ‖x-PP a‖*(gradSq u x/2)+vf a ‖x-PP a‖*u x^2:=by
  have e:∫x,orb a x*u x=mom a 0 16384 (partialWave (PP a) 0 0 u):=by
    have i:Integrable fun x=>orb a x*u x:=by fun_prop
    have c:=(test_partialWave hu (PP a) 0 0).smooth.continuous
    --> c : Continuous (partialWave (PP a) 0 0 u)
    unfold orb mom
    --> ⊢ ∫ (x : Space), timesHarmonic (phi a) 0 0 (x - PP a) * u x = ∑ i ∈ Finset.range 16384, ∫ (r : ℝ) in ↑i / 2048..(↑i + 1) / 2048, ff a 0 i * partialWave (PP a) 0 0 u r
    rw [integral_timesHarmonic_mul _ i]
    --> ⊢ ∫ (r : ℝ) in Set.Ioi 0, r ^ 2 * (phi a r * partialWave (PP a) 0 0 u r) = …
    refine pieces _ _ _ (fun i=>Continuous.intervalIntegrable (by fun_prop) _ _) fun r hr=>?_
    --> r : ℝ;  hr : r > 0
    --> ⊢ … = if ⌊2048 * r⌋₊ < 16384 then ff a 0 ⌊2048 * r⌋₊ * partialWave (PP a) 0 0 u r else 0
    simp only [phi,stp,ff,if_true];split_ifs
    --> h✝ : ⌊2048 * r⌋₊ < 16384
    --> ⊢ r ^ 2 * (pp a ⌊2048 * r⌋₊ * (↑⌊2048 * r⌋₊ / 2048 / r) ^ 2 * partialWave (PP a) 0 0 u r) = pp a ⌊2048 * r⌋₊ * (↑⌊2048 * r⌋₊ / 2048) ^ 2 * partialWave (PP a) 0 0 u r
    · field_simp
    --> h✝ : ¬⌊2048 * r⌋₊ < 16384
    --> ⊢ r ^ 2 * (0 * (↑⌊2048 * r⌋₊ / 2048 / r) ^ 2 * partialWave (PP a) 0 0 u r) = 0
    · simp
  have k:=sum_radialEnergy_le (w:=wf a) (v:=vf a) (PP a) 1 hu
    (fun r _=>by unfold wf;split_ifs with k;/-> r : ℝ;  x✝ : r > 0;  k : ⌊128 * r⌋₊ < 1024  ⊢ 0 ≤ ww a ⌊128 * r⌋₊ -/ exacts [(h.1 a ha _ k).le,le_rfl])
    (by convert stpl 1024 128 (ww a) (continuous_const (y:=1)) using 1;ext r;/-> r : ℝ  ⊢ wf a r = stp 1024 128 (ww a) r * 1 -/ simp [wf,stp])
    (by
      --> ⊢ LocallyIntegrable (fun r => r ^ 2 * vf a r) volume
      have e:(fun r=>r^2*vf a r)=fun r=>stp 1024 128 (uu a) r*r^2-stp 1024 128 (fun _=>ZZ a) r*r:=by
        ext r;simp only [vfe];by_cases z:r=0
        --> r : ℝ;  z : r = 0
        --> ⊢ r ^ 2 * (stp 1024 128 (uu a) r * 1 - stp 1024 128 (fun x => ZZ a) r * (1 / r)) = …
        · simp [z]
        --> r : ℝ;  z : ¬r = 0
        --> ⊢ r ^ 2 * (stp 1024 128 (uu a) r * 1 - stp 1024 128 (fun x => ZZ a) r * (1 / r)) = …
        · field_simp
      --> e : (fun r => r ^ 2 * vf a r) = fun r => stp 1024 128 (uu a) r * r ^ 2 - stp 1024 128 (fun x => ZZ a) r * r
      rw [e];/-> ⊢ LocallyIntegrable (fun r => stp 1024 128 (uu a) r * r ^ 2 - stp 1024 128 (fun x => ZZ a) r * r) volume -/ exact (stpl _ _ _ (continuous_pow 2)).sub (stpl _ _ _ continuous_id))
    (stpm 1024 128 (ww a)) (by rw [vfe];/-> ⊢ Measurable fun r => stp 1024 128 (uu a) r * 1 - stp 1024 128 (fun x => ZZ a) r * (1 / r) -/ fun_prop)
    (fun R hR=>by simpa [mom,ff] using radb h ha (l:=1) (by simp) hR)
  --> k : ∑ l ∈ Finset.range 1, ∑ m ∈ Finset.Icc (-↑l) ↑l, radialEnergy (wf a) (vf a) l (partialWave (PP a) l m u) ≤ ∫ (x : Space), wf a ‖x - PP a‖ * (gradSq u x / 2) + vf a ‖x - PP a‖ * u x ^ 2
  rw [e]
  --> ⊢ oo a 0 16384 2 * mom a 0 16384 (partialWave (PP a) 0 0 u) ^ 2 ≤ …
  exact (radb h ha (by simp) (test_partialWave hu _ _ _)).trans (by simpa using k)
end

-- Module Geo
def Geo.Facts : Prop :=
  (∀ «a» : ℕ, «a» < (7 : ℕ) → (∀ «k» : ℕ, «k» < (10 : ℕ) → ((0 : ℝ) ≤ (Numerics.«qq» «a» «k»)))) ∧
  (∀ «s» : ℕ, «s» < (64 : ℕ) → ((0 : ℝ) < (Numerics.«sv» «s»))) ∧
  (∀ «k» : ℕ, «k» < (10 : ℕ) → ((0 : ℝ) < (Numerics.«vv» «k»))) ∧
  (∀ «m» : ℕ, «m» < (2 : ℕ) → ((Numerics.«tree» «m» (15 : ℕ) (0 : ℝ) (0 : ℝ) (0 : ℝ)) ≠ (0 : ℕ))) ∧
  True
section
open QM Numerics
noncomputable def ix (r:ℝ):=min ⌊128*r⌋₊ 8192
def Good (m:ℕ)(p:Space):=∃s<65,s/64=m ∧ ∑a∈Finset.range 7,DD a s (ix ‖p-PP a‖)≤cap s
lemma winb (l a s:ℕ):∀j i,j≤ i→i≤j+2^l→i≤8192→DD a s i≤win l a j s:=by
  induction l with
  | zero=>
    --> ⊢ ∀ (j i : ℕ), j ≤ i → i ≤ j + 2 ^ 0 → i ≤ 8192 → DD a s i ≤ win 0 a j s
    intro j i _ _ _;rw [win]
    --> j i : ℕ;  a✝² : j ≤ i;  a✝¹ : i ≤ j + 2 ^ 0;  a✝ : i ≤ 8192
    --> ⊢ DD a s i ≤ if 0 = 0 then max (DD a s j) (DD a s (min (j + 1) 8192)) else max (win (0 - 1) a j s) (win (0 - 1) a (min (j + 2 ^ (0 - 1)) 8192) s)
    have:i=j∨i=min (j+1) 8192:=by omega
    rcases this with h|h <;> simp [h]
  | succ l ih=>
    --> ih : ∀ (j i : ℕ), j ≤ i → i ≤ j + 2 ^ l → i ≤ 8192 → DD a s i ≤ win l a j s
    --> ⊢ ∀ (j i : ℕ), j ≤ i → i ≤ j + 2 ^ (l + 1) → i ≤ 8192 → DD a s i ≤ win (l + 1) a j s
    intro j i h1 h2 h3;rw [win];simp
    --> j i : ℕ;  h1 : j ≤ i;  h2 : i ≤ j + 2 ^ (l + 1);  h3 : i ≤ 8192
    --> ⊢ DD a s i ≤ win l a j s ∨ DD a s i ≤ win l a (min (j + 2 ^ l) 8192) s
    by_cases h:i≤j+2^l
    --> h : i ≤ j + 2 ^ l
    · exact .inl (ih _ _ h1 h h3)
    --> h : ¬i ≤ j + 2 ^ l
    · exact .inr (ih _ _ (by omega) (by omega) h3)
lemma lowb (l a s:ℕ){x r:ℝ}(h:low x≤8192)(r0:0≤ r)(h1:x≤128*r)(h2:128*r≤x+2^l):DD a s (ix r)≤win l a (low x) s:=by
  have k:(low x=0∨(low x:ℝ)≤x)∧(low x=8192∨x<(low x:ℝ)+1):=by
    unfold low at h ⊢;dsimp only at h ⊢
    --> h : (if (min (bis 14 0 x) 8192 = 0 ∨ ↑(min (bis 14 0 x) 8192) ≤ x) ∧ (min (bis 14 0 x) 8192 = 8192 ∨ x < ↑(min (bis 14 0 x) 8192) + 1) then min (bis 14 0 x) 8192 else 9999) ≤ 8192
    --> ⊢ (long)
    split_ifs at h ⊢ with k
    --> k : (min (bis 14 0 x) 8192 = 0 ∨ ↑(min (bis 14 0 x) 8192) ≤ x) ∧ (min (bis 14 0 x) 8192 = 8192 ∨ x < ↑(min (bis 14 0 x) 8192) + 1)
    --> h : min (bis 14 0 x) 8192 ≤ 8192
    --> ⊢ (min (bis 14 0 x) 8192 = 0 ∨ ↑(min (bis 14 0 x) 8192) ≤ x) ∧ (min (bis 14 0 x) 8192 = 8192 ∨ x < ↑(min (bis 14 0 x) 8192) + 1)
    exacts [k,by omega]
  refine winb _ _ _ _ _ (le_min ?_ h) ?_ (min_le_right _ _)
  --> ⊢ low x ≤ ⌊128 * r⌋₊
  · rcases k.1 with k|k
    --> k : low x = 0
    exacts [by omega,Nat.le_floor (k.trans h1)]
  --> ⊢ ix r ≤ low x + 2 ^ l
  · rcases k.2 with k|k
    --> k : low x = 8192
    · rw [k];/-> ⊢ ix r ≤ 8192 + 2 ^ l -/ exact (min_le_right _ _).trans (Nat.le_add_right _ _)
    --> k : x < ↑(low x) + 1
    · exact (min_le_left _ _).trans (Nat.le_of_lt_succ ((Nat.floor_lt (by positivity)).2 (by push_cast;/-> ⊢ 128 * r < ↑(low x) + 2 ^ l + 1 -/ linarith)))
lemma nr3 (p:Space):‖p‖=√(p 0^2+p 1^2+p 2^2):=by simp [EuclideanSpace.norm_eq,Fin.sum_univ_three]
def Near (l:ℕ)(a x:ℝ):=|a-x|≤0.002254*2^l
lemma leafb {m l x y z}{p:Space}(h:leaf m l x y z≠0)(a:Near l (p 0) x)(b:Near l (p 1) y)(c:Near l (p 2) z):Good m p:=by
  have d:‖p-!₂[x,y,z]‖≤2^l/256:=by
    have q:∀{a x},Near l a x→(a-x)^2≤(0.002254*2^l)^2:=fun h=>sq_le_sq' (abs_le.1 h).1 (abs_le.1 h).2
    rw [nr3,Real.sqrt_le_left (by positivity)];simp
    --> ⊢ (p.ofLp 0 - x) ^ 2 + (p.ofLp 1 - y) ^ 2 + (p.ofLp 2 - z) ^ 2 ≤ (2 ^ l / 256) ^ 2
    nlinarith [q a,q b,q c,sq_nonneg ((2:ℝ)^l)]
  unfold leaf at h
  --> h : (have J := fun a => low (128 * √((x - XX a 0) ^ 2 + (y - XX a 1) ^ 2 + (z - XX a 2) ^ 2) - 2 ^ l / 2); if ∑ b ∈ Finset.range 7, (J b - 8192) = 0 ∧ 0 < ∑ s ∈ Finset.range 65, if s / 64 = m ∧ ∑ a ∈ Finset.range 7, win l a (J a) s ≤ cap s then 1 else 0 then 1 else 0) ≠ 0
  obtain ⟨h1,h2⟩:=(ite_ne_right_iff.1 h).1
  --> h1 : ∑ b ∈ Finset.range 7, ((fun a => low (128 * √((x - XX a 0) ^ 2 + (y - XX a 1) ^ 2 + (z - XX a 2) ^ 2) - 2 ^ l / 2)) b - 8192) = 0
  --> h2 : 0 < ∑ s ∈ Finset.range 65, if s / 64 = m ∧ ∑ a ∈ Finset.range 7, win l a ((fun a => low (128 * √((x - XX a 0) ^ 2 + (y - XX a 1) ^ 2 + (z - XX a 2) ^ 2) - 2 ^ l / 2)) a) s ≤ cap s then 1 else 0
  obtain ⟨s,hs,k⟩:=Finset.exists_ne_zero_of_sum_ne_zero h2.ne'
  --> s : ℕ;  hs : s ∈ Finset.range 65
  --> k : (if s / 64 = m ∧ ∑ a ∈ Finset.range 7, win l a ((fun a => low (128 * √((x - XX a 0) ^ 2 + (y - XX a 1) ^ 2 + (z - XX a 2) ^ 2) - 2 ^ l / 2)) a) s ≤ cap s then 1 else 0) ≠ 0
  obtain ⟨k1,k2⟩:=(ite_ne_right_iff.1 k).1
  --> k1 : s / 64 = m
  --> k2 : ∑ a ∈ Finset.range 7, win l a ((fun a => low (128 * √((x - XX a 0) ^ 2 + (y - XX a 1) ^ 2 + (z - XX a 2) ^ 2) - 2 ^ l / 2)) a) s ≤ cap s
  refine ⟨s,by simpa using hs,k1,le_trans (Finset.sum_le_sum fun a ha=>?_) k2⟩
  --> a : ℕ;  ha : a ∈ Finset.range 7
  --> ⊢ DD a s (ix ‖p - PP a‖) ≤ win l a ((fun a => low (128 * √((x - XX a 0) ^ 2 + (y - XX a 1) ^ 2 + (z - XX a 2) ^ 2) - 2 ^ l / 2)) a) s
  have t:=abs_le.1 (abs_norm_sub_norm_le (p-PP a) (!₂[x,y,z]-PP a))
  --> t : -‖p - PP a - (!₂[x, y, z] - PP a)‖ ≤ ‖p - PP a‖ - ‖!₂[x, y, z] - PP a‖ ∧ ‖p - PP a‖ - ‖!₂[x, y, z] - PP a‖ ≤ ‖p - PP a - (!₂[x, y, z] - PP a)‖
  have e:‖!₂[x,y,z]-PP a‖=√((x-XX a 0)^2+(y-XX a 1)^2+(z-XX a 2)^2):=by rw [nr3];/-> ⊢ √((!₂[x, y, z] - PP a).ofLp 0 ^ 2 + (!₂[x, y, z] - PP a).ofLp 1 ^ 2 + (!₂[x, y, z] - PP a).ofLp 2 ^ 2) = … -/ simp [PP]
  rw [sub_sub_sub_cancel_right,e] at t
  --> t : -‖p - !₂[x, y, z]‖ ≤ ‖p - PP a‖ - √((x - XX a 0) ^ 2 + (y - XX a 1) ^ 2 + (z - XX a 2) ^ 2) ∧ ‖p - PP a‖ - √((x - XX a 0) ^ 2 + (y - XX a 1) ^ 2 + (z - XX a 2) ^ 2) ≤ ‖p - !₂[x, y, z]‖
  exact lowb _ _ _ (Nat.le_of_sub_eq_zero (Finset.sum_eq_zero_iff.1 h1 a ha)) (norm_nonneg _) (by linarith [t.1]) (by linarith [t.2])
lemma halve {l a x}(h:Near (l+1) a x):∃i∈Finset.range 2,Near l a (x+(2*(i:ℕ)-1)*(0.001127*2^(l+1))):=by
  simp only [Near,abs_le,pow_succ] at *
  --> h : -(2254e-6 * (2 ^ l * 2)) ≤ a - x ∧ a - x ≤ 2254e-6 * (2 ^ l * 2)
  --> ⊢ ∃ i ∈ Finset.range 2, -(2254e-6 * 2 ^ l) ≤ a - (x + (2 * ↑i - 1) * (1127e-6 * (2 ^ l * 2))) ∧ a - (x + (2 * ↑i - 1) * (1127e-6 * (2 ^ l * 2))) ≤ 2254e-6 * 2 ^ l
  rcases le_total a x with k|k
  --> k : a ≤ x
  · refine ⟨0,by simp,?_,?_⟩ <;> push_cast <;> linarith [h.1,h.2]
  --> k : x ≤ a
  · refine ⟨1,by simp,?_,?_⟩ <;> push_cast <;> linarith [h.1,h.2]
lemma treeb (m l)(p:Space):∀x y z,tree m l x y z≠0→Near l (p 0) x→Near l (p 1) y→Near l (p 2) z→Good m p:=by
  induction l with
  | zero=>
    --> ⊢ ∀ (x y z : ℝ), tree m 0 x y z ≠ 0 → Near 0 (p.ofLp 0) x → Near 0 (p.ofLp 1) y → Near 0 (p.ofLp 2) z → Good m p
    intro x y z h
    --> x y z : ℝ;  h : tree m 0 x y z ≠ 0
    exact leafb fun k=>h (by unfold tree;/-> k : leaf m 0 x y z = 0  ⊢ (have h := 1127e-6 * 2 ^ 0; if leaf m 0 x y z ≠ 0 then 1 else if 0 = 0 then 0 else ∏ i ∈ Finset.range 2, ∏ j ∈ Finset.range 2, ∏ k ∈ Finset.range 2, tree m (0 - 1) (x + (2 * ↑i - 1) * h) (y + (2 * ↑j - 1) * h) (z + (2 * ↑k - 1) * h)) = 0 -/ simp [k])
  | succ l ih=>
    --> ih : ∀ (x y z : ℝ), tree m l x y z ≠ 0 → Near l (p.ofLp 0) x → Near l (p.ofLp 1) y → Near l (p.ofLp 2) z → Good m p
    --> ⊢ ∀ (x y z : ℝ), tree m (l + 1) x y z ≠ 0 → Near (l + 1) (p.ofLp 0) x → Near (l + 1) (p.ofLp 1) y → Near (l + 1) (p.ofLp 2) z → Good m p
    intro x y z h a b c
    --> x y z : ℝ;  h : tree m (l + 1) x y z ≠ 0;  a : Near (l + 1) (p.ofLp 0) x
    --> b : Near (l + 1) (p.ofLp 1) y;  c : Near (l + 1) (p.ofLp 2) z
    by_cases k:leaf m (l+1) x y z=0
    swap;/-> k : ¬leaf m (l + 1) x y z = 0 -/ exact leafb k a b c
    --> k : leaf m (l + 1) x y z = 0
    unfold tree at h
    --> h : (have h := 1127e-6 * 2 ^ (l + 1); if leaf m (l + 1) x y z ≠ 0 then 1 else if l + 1 = 0 then 0 else ∏ i ∈ Finset.range 2, ∏ j ∈ Finset.range 2, ∏ k ∈ Finset.range 2, tree m (l + 1 - 1) (x + (2 * ↑i - 1) * h) (y + (2 * ↑j - 1) * h) (z + (2 * ↑k - 1) * h)) ≠ 0
    simp only [k,show ¬((0:ℕ)≠0) by simp,if_false,dite_false,Nat.add_one_ne_zero,Finset.prod_ne_zero_iff,Nat.add_sub_cancel] at h
    --> h : ∀ a ∈ Finset.range 2, ∀ a_2 ∈ Finset.range 2, ∀ a_4 ∈ Finset.range 2, tree m l (x + (2 * ↑a - 1) * (1127e-6 * 2 ^ (l + 1))) (y + (2 * ↑a_2 - 1) * (1127e-6 * 2 ^ (l + 1))) (z + (2 * ↑a_4 - 1) * (1127e-6 * 2 ^ (l + 1))) ≠ 0
    obtain ⟨i,hi,a⟩:=halve a
    --> i : ℕ;  hi : i ∈ Finset.range 2;  a : Near l (p.ofLp 0) (x + (2 * ↑i - 1) * (1127e-6 * 2 ^ (l + 1)))
    obtain ⟨j,hj,b⟩:=halve b
    --> j : ℕ;  hj : j ∈ Finset.range 2;  b : Near l (p.ofLp 1) (y + (2 * ↑j - 1) * (1127e-6 * 2 ^ (l + 1)))
    obtain ⟨k,hk,c⟩:=halve c
    --> k : ℕ;  hk : k ∈ Finset.range 2;  c : Near l (p.ofLp 2) (z + (2 * ↑k - 1) * (1127e-6 * 2 ^ (l + 1)))
    exact ih _ _ _ (h i hi j hj k hk) a b c
lemma farix (p:Space)(k)(h:70≤|p k|)(a)(ha:a<7):ix ‖p-PP a‖=8192:=by
  have b:|PP a k|≤5:=by interval_cases a <;> fin_cases k <;> norm_num [PP,XX,abs_le]
  have c:|p k-PP a k|≤‖p-PP a‖:=PiLp.norm_apply_le (p-PP a) k
  exact min_eq_right (Nat.le_floor (by push_cast;/-> ⊢ 8192 ≤ 128 * ‖p - PP a‖ -/ linarith [abs_sub_abs_le_abs_sub (p k) (PP a k)]))
lemma good (h:Geo.Facts)(m)(hm:m<2)(p:Space):Good m p:=by
  have g:∀p:Space,(∀k,|p k|≤70)→Good m p:=fun p k=>by
    --> k : ∀ (k : Fin 3), |p.ofLp k| ≤ 70
    apply treeb m 15 p 0 0 0 (h.2.2.2.1 m hm) <;> rw [Near,sub_zero] <;> exact (k _).trans (by norm_num)
  by_cases k:∀k,|p k|≤70
  --> k : ∀ (k : Fin 3), |p.ofLp k| ≤ 70
  · exact g p k
  --> k : ¬∀ (k : Fin 3), |p.ofLp k| ≤ 70
  push Not at k
  --> k : ∃ k, 70 < |p.ofLp k|
  obtain ⟨k,hk⟩:=k
  --> k : Fin 3;  hk : 70 < |p.ofLp k|
  obtain ⟨s,a,b,c⟩:=g !₂[70,0,0] (fun k=>by fin_cases k <;> simp)
  --> s : ℕ;  a : s < 65;  b : s / 64 = m
  --> c : ∑ a ∈ Finset.range 7, DD a s (ix ‖!₂[70, 0, 0] - PP a‖) ≤ cap s
  refine ⟨s,a,b,le_trans (Finset.sum_le_sum fun a ha=>?_) c⟩
  --> a : ℕ;  ha : a ∈ Finset.range 7  ⊢ DD a s (ix ‖p - PP a‖) ≤ DD a s (ix ‖!₂[70, 0, 0] - PP a‖)
  rw [Finset.mem_range] at ha
  --> ha : a < 7
  rw [farix p k hk.le a ha,farix _ 0 (by simp) a ha]
lemma wsum (h:Geo.Facts)(p:Space):∑a∈Finset.range 7,wf a ‖p-PP a‖≤1:=by
  obtain ⟨s,a,b,c⟩:=good h 1 (by simp) p
  --> s : ℕ;  a : s < 65;  b : s / 64 = 1;  c : ∑ a ∈ Finset.range 7, DD a s (ix ‖p - PP a‖) ≤ cap s
  obtain rfl:s=64:=by omega
  simp only [cap,DD,if_true] at c
  --> c : (∑ a ∈ Finset.range 7, if ix ‖p - PP a‖ < 1024 then ww a (ix ‖p - PP a‖) else 0) ≤ 1
  refine le_trans (Finset.sum_le_sum fun a _=>le_of_eq ?_) c
  --> a : ℕ;  x✝ : a ∈ Finset.range 7
  --> ⊢ wf a ‖p - PP a‖ = if ix ‖p - PP a‖ < 1024 then ww a (ix ‖p - PP a‖) else 0
  unfold wf ix;/-> ⊢ (if ⌊128 * ‖p - PP a‖⌋₊ < 1024 then ww a ⌊128 * ‖p - PP a‖⌋₊ else 0) = if min ⌊128 * ‖p - PP a‖⌋₊ 8192 < 1024 then ww a (min ⌊128 * ‖p - PP a‖⌋₊ 8192) else 0 -/ grind
lemma sofe (m r):sof m (r^2)=softCoulomb m r:=(softCoulomb_eq_boys m r).symm
lemma sofa {m r s:ℝ}(hm:0≤ m)(hr:0≤ r)(h:r≤ s):softCoulomb m s≤ softCoulomb m r:=by
  refine mul_le_mul_of_nonneg_left (intervalIntegral.integral_mono_on hm (Continuous.intervalIntegrable (by fun_prop) _ _) (Continuous.intervalIntegrable (by fun_prop) _ _) fun t _=>?_) (by positivity)
  simp only [neg_mul];gcongr
lemma vsum (h:Geo.Facts)(p:Space):∃s>0,∑a∈Finset.range 7,vf a ‖p-PP a‖+∑a∈Finset.range 7,ZZ a/‖p-PP a‖≤∑a∈Finset.range 7,∑k∈Finset.range 10,qq a k*softCoulomb (1/√(s+vv k)) ‖p-PP a‖-1/√(2*Real.pi*s)+0.4987:=by
  obtain ⟨s,a,b,c⟩:=good h 0 (by simp) p
  --> s : ℕ;  a : s < 65;  b : s / 64 = 0;  c : ∑ a ∈ Finset.range 7, DD a s (ix ‖p - PP a‖) ≤ cap s
  have n:s≠64:=by omega
  have k:∀a<7,∀r≥0,vf a r+ZZ a/r-∑k∈Finset.range 10,qq a k*softCoulomb (1/√(sv s+vv k)) r≤DD a s (ix r):=by
    intro a ha r hr
    --> a : ℕ;  ha : a < 7;  r : ℝ;  hr : r ≥ 0
    rw [DD,if_neg n];unfold sft
    --> ⊢ … ≤ (if ix r < 1024 then uu a (ix r) else ZZ a / (↑(ix r) / 128)) - ∑ k ∈ Finset.range 10, qq a k * if ix r < 8192 then sof (1 / √(sv s + vv k)) (((↑(ix r) + 1) / 128) ^ 2) else 0
    have e:ix r=min ⌊128*r⌋₊ 8192:=rfl
    refine sub_le_sub ?_ (Finset.sum_le_sum fun k hk=>mul_le_mul_of_nonneg_left ?_ (h.1 a ha k (by simpa using hk)))
    --> ⊢ vf a r + ZZ a / r ≤ if ix r < 1024 then uu a (ix r) else ZZ a / (↑(ix r) / 128)
    · split_ifs with j
      --> j : ix r < 1024  ⊢ vf a r + ZZ a / r ≤ uu a (ix r)
      · rw [vf,if_pos (by omega),show ix r=⌊128*r⌋₊ by omega];/-> ⊢ uu a ⌊128 * r⌋₊ - ZZ a / r + ZZ a / r ≤ uu a ⌊128 * r⌋₊ -/ simp
      --> j : ¬ix r < 1024  ⊢ vf a r + ZZ a / r ≤ ZZ a / (↑(ix r) / 128)
      · rw [vf,if_neg (by omega),zero_add]
        --> ⊢ ZZ a / r ≤ ZZ a / (↑(ix r) / 128)
        have:0< ix r:=by omega
        have t:(ix r:ℝ)≤128*r:=(Nat.le_floor_iff (by positivity)).1 (by omega)
        exact div_le_div_of_nonneg_left (by unfold ZZ;split_ifs <;> norm_num) (by positivity) (by linarith)
    --> k : ℕ;  hk : k ∈ Finset.range 10
    --> ⊢ (if ix r < 8192 then … else 0) ≤ softCoulomb (1 / √(sv s + vv k)) r
    · split_ifs with j
      --> j : ix r < 8192
      --> ⊢ sof (1 / √(sv s + vv k)) (((↑(ix r) + 1) / 128) ^ 2) ≤ softCoulomb (1 / √(sv s + vv k)) r
      · rw [sofe,show ix r=⌊128*r⌋₊ by omega]
        --> ⊢ softCoulomb (1 / √(sv s + vv k)) ((↑⌊128 * r⌋₊ + 1) / 128) ≤ softCoulomb (1 / √(sv s + vv k)) r
        exact sofa (by positivity) hr (by linarith [Nat.lt_floor_add_one (128*r)])
      --> j : ¬ix r < 8192  ⊢ 0 ≤ softCoulomb (1 / √(sv s + vv k)) r
      · exact softCoulomb_nonneg (by positivity) _
  have:=Finset.sum_le_sum fun a ha=>k a (Finset.mem_range.1 ha) _ (norm_nonneg (p-PP a))
  --> this : ∑ i ∈ Finset.range 7, (vf i ‖p - PP i‖ + ZZ i / ‖p - PP i‖ - ∑ k ∈ Finset.range 10, qq i k * softCoulomb (1 / √(sv s + vv k)) ‖p - PP i‖) ≤ ∑ i ∈ Finset.range 7, DD i s (ix ‖p - PP i‖)
  rw [Finset.sum_sub_distrib,Finset.sum_add_distrib] at this
  --> this : ∑ x ∈ Finset.range 7, vf x ‖p - PP x‖ + ∑ x ∈ Finset.range 7, ZZ x / ‖p - PP x‖ - ∑ x ∈ Finset.range 7, ∑ k ∈ Finset.range 10, qq x k * softCoulomb (1 / √(sv s + vv k)) ‖p - PP x‖ ≤ …
  rw [cap,if_neg n] at c
  --> c : ∑ a ∈ Finset.range 7, DD a s (ix ‖p - PP a‖) ≤ 0.4987 - 1 / √(2 * Real.pi * sv s)
  exact ⟨sv s,h.2.1 s (by omega),by linarith⟩
end

-- Module Up
def Up.Facts : Prop :=
  (∀ «p» : ℕ, «p» < (101 : ℕ) → ((0 : ℝ) < (Numerics.«gg» «p» (0 : ℕ)))) ∧
  (∀ «i» : ℕ, «i» < (8 : ℕ) → ((0 : ℝ) < (Numerics.«gW» «i» «i»))) ∧
  ((((Numerics.«vnn» + (∑ «p» ∈ Finset.range (101 : ℕ), (∑ «q» ∈ Finset.range (101 : ℕ), (((Numerics.«gP» «p» «q») + (Numerics.«gP» … (the rest restates the numerics in Lean)
section
open QM Numerics
noncomputable def bas (p:ℕ) := gto (gg p 0) !₂[gg p 1,gg p 2,gg p 3] 0
lemma upper (h:Up.Facts): ¬Claim (-49.04299) := by
  obtain ⟨h1,h2,h3⟩:=h
  --> h1 : ∀ p < 101, 0 < gg p 0;  h2 : ∀ i < 8, 0 < gW i i
  --> h3 : vnn + ∑ p ∈ Finset.range 101, ∑ q ∈ Finset.range 101, (gP p q + gP p q) * (hh1 p q - ∑ a ∈ Finset.range 7, ZZ a * hh2 p q a) + (∑ p ∈ Finset.range 101, ∑ q ∈ Finset.range 101, ∑ r ∈ Finset.range 101, ∑ s ∈ Finset.range 101, ((gP p q + gP p q) * (gP r s + gP r s) - gP p s * gP q r - gP p s * gP q r) * eri2 p q r s) / 2 < -49.04299 ∧ (∀ p < 101, ∀ q < 101, tA (tI p q) = max p q ∧ tB (tI p q) = min p q) ∧ True
  have hb:∀p<101,Trial (bas p):=fun p hp=>by have:=h1 p hp;unfold bas;/-> p : ℕ;  hp : p < 101;  this : 0 < gg p 0  ⊢ Trial (gto (gg p 0) !₂[gg p 1, gg p 2, gg p 3] 0) -/ fun_prop (disch:=assumption)
  have ps:=fun p hp q hq=>add_pos (h1 p hp) (h1 q hq)
  --> ps : ∀ p < 101, ∀ q < 101, 0 < gg p 0 + gg q 0
  have o:Orbitals 8 (combine 101 bas gU):=orbitals_of_gramSchmidt hb ovl cc gW
    (fun p hp q hq=>by
      --> p : ℕ;  hp : p < 101;  q : ℕ;  hq : q < 101  ⊢ ∫ (y : Space), bas p y * bas q y = ovl p q
      unfold bas;rw [gto_overlap (ps p hp q hq)];/-> ⊢ ∏ k, qm_overlap (gg p 0) (!₂[gg p 1, gg p 2, gg p 3].ofLp k) (0 k) (gg q 0) (!₂[gg q 1, gg q 2, gg q 3].ofLp k) (0 k) = ovl p q -/ simp [ovl,ov1,Fin.prod_univ_three,Finset.prod_range_succ])
    (fun j _ i _=>by rw [gW];try simp only [Finset.sum_range]) (fun i p=>by rw [gU];try simp only [Finset.sum_range]) h2
  obtain ⟨t,p,n⟩:=occupy_spec (N:=16) o o rfl
  --> t : Trial (occupy 16 8 (combine 101 bas gU) (combine 101 bas gU))
  --> p : Pauli 8 (occupy 16 8 (combine 101 bas gU) (combine 101 bas gU))
  --> n : ∫ (x : Config 16), occupy 16 8 (combine 101 bas gU) (combine 101 bas gU) x ^ 2 = 1
  refine not_le.2 ((regular_molecule 16 8 nuclei).groundEnergy_lt (Smoothable.admits (by apply smoothable_pauli) t p) ?_)
  --> ⊢ (molecule 16 8 nuclei).energy (occupy 16 8 (combine 101 bas gU) (combine 101 bas gU)) < -49.04299 * ∫ (x : Config 16), occupy 16 8 (combine 101 bas gU) (combine 101 bas gU) x ^ 2
  rw [n,mul_one,←form_self,(elements_molecule 16 8 nuclei).density (P:=gP) (Q:=gP) hb o o rfl (fun _ _=>rfl) (fun _ _=>rfl),nrep]
  refine lt_of_eq_of_lt ?_ h3.1
  refine congrArg₂ (fun a b:ℝ=>vnn+a+b/2) ?_ ?_
  --> ⊢ ∑ p ∈ Finset.range 101, ∑ q ∈ Finset.range 101, (gP p q + gP p q) * form₁ (fun y => -(List.map (fun n => n.1 / ‖y - n.2‖) nuclei).sum) (bas p) (bas q) = ∑ p ∈ Finset.range 101, ∑ q ∈ Finset.range 101, (gP p q + gP p q) * (hh1 p q - ∑ a ∈ Finset.range 7, ZZ a * hh2 p q a)
  all_goals refine Finset.sum_congr rfl fun p hp=>Finset.sum_congr rfl fun q hq=>?_
  --> p : ℕ;  hp : p ∈ Finset.range 101;  q : ℕ;  hq : q ∈ Finset.range 101
  --> ⊢ (gP p q + gP p q) * form₁ (fun y => -(List.map (fun n => n.1 / ‖y - n.2‖) nuclei).sum) (bas p) (bas q) = (gP p q + gP p q) * (hh1 p q - ∑ a ∈ Finset.range 7, ZZ a * hh2 p q a)
  all_goals rw [Finset.mem_range] at hp hq
  --> hp : p < 101;  hq : q < 101
  · congr 1
    --> ⊢ … = hh1 p q - …
    have a:=hb p hp;have b:=hb q hq
    --> a : Trial (bas p);  b : Trial (bas q)
    simp only [nuc,sum_nucleiOf]
    --> ⊢ form₁ (fun y => -∑ x ∈ Finset.range 7, ZZ x / ‖y - !₂[XX x 0, XX x 1, XX x 2]‖) (bas p) (bas q) = …
    rw [form₁_eq (by fun_prop) a b,sub_eq_add_neg]
    --> ⊢ ∑ k, (∫ (x : Space), pd (unit k) (bas p) x * pd (unit k) (bas q) x) / 2 + ∫ (x : Space), (-∑ x_1 ∈ Finset.range 7, ZZ x_1 / ‖x - !₂[XX x_1 0, XX x_1 1, XX x_1 2]‖) * (bas p x * bas q x) = hh1 p q + -…
    congr 1
    --> ⊢ ∑ k, (∫ (x : Space), pd (unit k) (bas p) x * pd (unit k) (bas q) x) / 2 = hh1 p q
    · simp only [bas,gto_slopes (ps p hp q hq)]
      --> ⊢ ∑ x, (∏ x_1, if x_1 = x then qm_slopes (gg p 0) (![gg p 1, gg p 2, gg p 3] x_1) (0 x_1) (gg q 0) (![gg q 1, gg q 2, gg q 3] x_1) (0 x_1) else qm_overlap (gg p 0) (![gg p 1, gg p 2, gg p 3] x_1) (0 x_1) (gg q 0) (![gg q 1, gg q 2, gg q 3] x_1) (0 x_1)) / 2 = hh1 p q
      simp [hh1,ov1,Fin.sum_univ_three,Fin.prod_univ_three,Finset.sum_range_succ,Finset.prod_range_succ]
    --> ⊢ ∫ (x : Space), (-∑ x_1 ∈ Finset.range 7, ZZ x_1 / ‖x - !₂[XX x_1 0, XX x_1 1, XX x_1 2]‖) * (bas p x * bas q x) = -∑ a ∈ Finset.range 7, ZZ a * hh2 p q a
    · simp only [neg_mul,integral_neg,Finset.sum_mul]
      --> ⊢ -∫ (a : Space), ∑ i ∈ Finset.range 7, ZZ i / ‖a - !₂[XX i 0, XX i 1, XX i 2]‖ * (bas p a * bas q a) = …
      rw [integral_finset_sum _ (fun _ _=>by fun_prop)]
      --> ⊢ -∑ i ∈ Finset.range 7, ∫ (a : Space), … = …
      refine congrArg _ (Finset.sum_congr rfl fun c _=>?_)
      --> c : ℕ;  x✝ : c ∈ Finset.range 7
      --> ⊢ ∫ (a : Space), ZZ c / ‖a - !₂[XX c 0, XX c 1, XX c 2]‖ * (bas p a * bas q a) = ZZ c * hh2 p q c
      simp only [div_eq_mul_one_div (ZZ c),mul_assoc,integral_const_mul,bas]
      --> ⊢ ZZ c * ∫ (a : Space), 1 / ‖a - !₂[XX c 0, XX c 1, XX c 2]‖ * (gto (gg p 0) !₂[gg p 1, gg p 2, gg p 3] 0 a * gto (gg q 0) !₂[gg q 1, gg q 2, gg q 3] 0 a) = ZZ c * hh2 p q c
      rw [gto_coulomb (ps p hp q hq)];congr 1
      --> ⊢ (2 * Real.pi / (gg p 0 + gg q 0) * hermiteSum (gg p 0) !₂[gg p 1, gg p 2, gg p 3] 0 (gg q 0) !₂[gg q 1, gg q 2, gg q 3] 0 fun t => hermiteCoulomb 0 (gg p 0 + gg q 0) t (productCentre (gg p 0) !₂[gg p 1, gg p 2, gg p 3] (gg q 0) !₂[gg q 1, gg q 2, gg q 3] - !₂[XX c 0, XX c 1, XX c 2])) = hh2 p q c
      simp [hh2,pre,cen,ex2,hermiteSum,hermiteCoulomb_zero,productCentre,Finset.sum_range_succ,Finset.prod_range_succ,mul_assoc]
  --> hp : p < 101;  hq : q < 101
  --> ⊢ ∑ r ∈ Finset.range 101, ∑ s ∈ Finset.range 101, ((gP p q + gP p q) * (gP r s + gP r s) - gP p s * gP q r - gP p s * gP q r) * ∫ (y : Space) (z : Space), (bas p * bas q) y * (bas r * bas s) z / ‖y - z‖ = ∑ r ∈ Finset.range 101, ∑ s ∈ Finset.range 101, ((gP p q + gP p q) * (gP r s + gP r s) - gP p s * gP q r - gP p s * gP q r) * eri2 p q r s
  · refine Finset.sum_congr rfl fun r hr=>Finset.sum_congr rfl fun s hs=>?_
    --> r : ℕ;  hr : r ∈ Finset.range 101;  s : ℕ;  hs : s ∈ Finset.range 101
    --> ⊢ ((gP p q + gP p q) * (gP r s + gP r s) - gP p s * gP q r - gP p s * gP q r) * ∫ (y : Space) (z : Space), (bas p * bas q) y * (bas r * bas s) z / ‖y - z‖ = ((gP p q + gP p q) * (gP r s + gP r s) - gP p s * gP q r - gP p s * gP q r) * eri2 p q r s
    rw [Finset.mem_range] at hr hs
    --> hr : r < 101;  hs : s < 101
    congr 1
    --> ⊢ ∫ (y : Space) (z : Space), (bas p * bas q) y * (bas r * bas s) z / ‖y - z‖ = eri2 p q r s
    have e:∀p q,bas p*bas q=bas (max p q)*bas (min p q):=fun p q=>by
      --> hp : p✝ < 101;  hq : q✝ < 101  ⊢ bas p * bas q = bas (max p q) * bas (min p q)
      rcases le_total p q with k|k <;> simp [k,mul_comm]
    have e':∀p q x,bas p x*bas q x=bas (max p q) x*bas (min p q) x:=fun p q x=>congrFun (e p q) x
    unfold eri2 tE
    --> ⊢ … = eri (tA (tI p q)) (tB (tI p q)) (tA (tI r s)) (tB (tI r s))
    rw [(h3.2.1 p hp q hq).1,(h3.2.1 p hp q hq).2,(h3.2.1 r hr s hs).1,(h3.2.1 r hr s hs).2,e p q,e r s]
    --> ⊢ ∫ (y : Space) (z : Space), (bas (max p q) * bas (min p q)) y * (bas (max r s) * bas (min r s)) z / ‖y - z‖ = eri (max p q) (min p q) (max r s) (min r s)
    simp only [bas,Pi.mul_apply]
    --> ⊢ ∫ (y : Space) (z : Space), gto (gg (max p q) 0) !₂[gg (max p q) 1, gg (max p q) 2, gg (max p q) 3] 0 y * gto (gg (min p q) 0) !₂[gg (min p q) 1, gg (min p q) 2, gg (min p q) 3] 0 y * (gto (gg (max r s) 0) !₂[gg (max r s) 1, gg (max r s) 2, gg (max r s) 3] 0 z * gto (gg (min r s) 0) !₂[gg (min r s) 1, gg (min r s) 2, gg (min r s) 3] 0 z) / ‖y - z‖ = …
    rw [gto_repulsion (ps (max p q) (by omega) (min p q) (by omega)) (ps (max r s) (by omega) (min r s) (by omega))]
    simp [eri,pre,cen,ex2,hermiteSum,hermiteCoulomb_zero,productCentre,Finset.sum_range_succ,Finset.prod_range_succ,mul_assoc]
end

-- Module Main
def Main.Facts : Prop :=
  ((-(63.74572 : ℝ)) ≤ ((((Numerics.«vnn» - (Numerics.«selfE» / (2 : ℝ))) - ((16 : ℝ) * (0.4987 : ℝ))) - ((2 : ℝ) * (∑ «a» ∈ Finset.range (7 : ℕ), ((-(Numerics.«oo» «a» (0 : ℕ) (16384 : ℕ) (2 : ℕ))) * (Numerics.«nrm» «a»))))))) ∧
  True
theorem Facts.Rad (h : _root_.Facts) : Rad.Facts :=
  ⟨h.1, h.2.1, h.2.2.1, trivial⟩
theorem Facts.Geo (h : _root_.Facts) : Geo.Facts :=
  ⟨h.2.2.2.1, h.2.2.2.2.1, h.2.2.2.2.2.1, h.2.2.2.2.2.2.1, trivial⟩
theorem Facts.Up (h : _root_.Facts) : Up.Facts :=
  ⟨h.2.2.2.2.2.2.2.1, h.2.2.2.2.2.2.2.2.1, h.2.2.2.2.2.2.2.2.2.1, h.2.2.2.2.2.2.2.2.2.2.1, trivial⟩
theorem Facts.Main (h : _root_.Facts) : Main.Facts :=
  ⟨h.2.2.2.2.2.2.2.2.2.2.2.1, trivial⟩
section
open QM Numerics
noncomputable def VV (p:Space):=∑a∈Finset.range 7,vf a ‖p-PP a‖
lemma potb (h:Geo.Facts)(x:Config 16)(hx:Function.Injective x):∑i,VV (x i)+(vnn-selfE/2-16*0.4987)≤coulomb nuclei x+nuclearRepulsion nuclei:=by
  choose s hs k using vsum h
  --> s : Space → ℝ;  hs : ∀ (p : Space), s p > 0
  --> k : ∀ (p : Space), ∑ a ∈ Finset.range 7, vf a ‖p - PP a‖ + ∑ a ∈ Finset.range 7, ZZ a / ‖p - PP a‖ ≤ ∑ a ∈ Finset.range 7, ∑ k ∈ Finset.range 10, qq a k * softCoulomb (1 / √(s p + vv k)) ‖p - PP a‖ - 1 / √(2 * Real.pi * s p) + 0.4987
  have o:=onsager_clouds x (fun i=>hs (x i)) (Finset.range 7×ˢFinset.range 10) (fun a=>qq a.1 a.2) (fun a=>PP a.1) (v:=fun a=>vv a.2) (fun a ha=>h.2.2.1 _ (by simp at ha;/-> a : ℕ × ℕ;  ha : a.1 < 7 ∧ a.2 < 10  ⊢ a.2 < 10 -/ exact ha.2))
  --> o : ∑ i, (∑ a ∈ Finset.range 7 ×ˢ Finset.range 10, qq a.1 a.2 * softCoulomb (1 / √(s (x i) + vv a.2)) ‖x i - PP a.1‖ - 1 / √(2 * Real.pi * s (x i))) - (∑ a ∈ Finset.range 7 ×ˢ Finset.range 10, ∑ b ∈ Finset.range 7 ×ˢ Finset.range 10, qq a.1 a.2 * softCoulomb (1 / √(vv a.2 + vv b.2)) ‖PP a.1 - PP b.1‖ * qq b.1 b.2) / 2 ≤ ∑ i, ∑ j < i, softCoulomb (1 / √(s (x i) + s (x j))) ‖x i - x j‖
  simp only [Finset.sum_product] at o
  --> o : ∑ x_1, (∑ x_2 ∈ Finset.range 7, ∑ x_3 ∈ Finset.range 10, qq x_2 x_3 * softCoulomb (1 / √(s (x x_1) + vv x_3)) ‖x x_1 - PP x_2‖ - 1 / √(2 * Real.pi * s (x x_1))) - (∑ x ∈ Finset.range 7, ∑ x_1 ∈ Finset.range 10, ∑ x_2 ∈ Finset.range 7, ∑ x_3 ∈ Finset.range 10, qq x x_1 * softCoulomb (1 / √(vv x_1 + vv x_3)) ‖PP x - PP x_2‖ * qq x_2 x_3) / 2 ≤ …
  have e:∀m a b,softCoulomb m ‖PP a-PP b‖=sof m ((XX a 0-XX b 0)^2+(XX a 1-XX b 1)^2+(XX a 2-XX b 2)^2):=fun m a b=>by
    --> m : ℝ;  a b : ℕ
    --> ⊢ softCoulomb m ‖PP a - PP b‖ = sof m ((XX a 0 - XX b 0) ^ 2 + (XX a 1 - XX b 1) ^ 2 + (XX a 2 - XX b 2) ^ 2)
    rw [←sofe,nr3,Real.sq_sqrt (by positivity)];/-> ⊢ sof m ((PP a - PP b).ofLp 0 ^ 2 + (PP a - PP b).ofLp 1 ^ 2 + (PP a - PP b).ofLp 2 ^ 2) = … -/ simp [PP]
  simp only [e] at o
  --> o : … - (∑ x ∈ Finset.range 7, ∑ x_1 ∈ Finset.range 10, ∑ x_2 ∈ Finset.range 7, ∑ x_3 ∈ Finset.range 10, qq x x_1 * sof (1 / √(vv x_1 + vv x_3)) ((XX x 0 - XX x_2 0) ^ 2 + (XX x 1 - XX x_2 1) ^ 2 + (XX x 2 - XX x_2 2) ^ 2) * qq x_2 x_3) / 2 ≤ …
  have p:=o.trans (Finset.sum_le_sum fun i _=>Finset.sum_le_sum fun j hj=>softCoulomb_le _ (norm_pos_iff.2 (sub_ne_zero.2 (hx.ne (Finset.mem_Iio.1 hj).ne'))))
  have q:=Finset.sum_le_sum (s:=.univ) fun i _=>k (x i)
  --> q : ∑ i, (∑ a ∈ Finset.range 7, vf a ‖x i - PP a‖ + ∑ a ∈ Finset.range 7, ZZ a / ‖x i - PP a‖) ≤ ∑ i, (∑ a ∈ Finset.range 7, ∑ k ∈ Finset.range 10, qq a k * softCoulomb (1 / √(s (x i) + vv k)) ‖x i - PP a‖ - 1 / √(2 * Real.pi * s (x i)) + 0.4987)
  rw [nrep]
  --> ⊢ ∑ i, VV (x i) + (vnn - selfE / 2 - 16 * 0.4987) ≤ coulomb nuclei x + vnn
  simp only [coulomb,nuc,sum_nucleiOf,VV,selfE,PP,Finset.sum_add_distrib,Finset.sum_sub_distrib,Finset.sum_const,Finset.card_fin,nsmul_eq_mul,Nat.cast_ofNat] at p q ⊢
  --> q : ∑ x_1, ∑ a ∈ Finset.range 7, vf a ‖x x_1 - !₂[XX a 0, XX a 1, XX a 2]‖ + ∑ x_1, ∑ a ∈ Finset.range 7, ZZ a / ‖x x_1 - !₂[XX a 0, XX a 1, XX a 2]‖ ≤ ∑ x_1, ∑ a ∈ Finset.range 7, ∑ k ∈ Finset.range 10, qq a k * softCoulomb (1 / √(s (x x_1) + vv k)) ‖x x_1 - !₂[XX a 0, XX a 1, XX a 2]‖ - ∑ x_1, 1 / √(2 * Real.pi * s (x x_1)) + 16 * 0.4987
  --> ⊢ (long)
  linarith
lemma VVw:Weight VV:=by unfold VV;/-> ⊢ Weight fun p => ∑ a ∈ Finset.range 7, vf a ‖p - PP a‖ -/ fun_prop
lemma oneb (h:Geo.Facts)(r:Rad.Facts)(u:Space→ℝ)(hu:Test u):0*∫y,u y^2≤form₁ VV u u+∑a∈Finset.range 7,-oo a 0 16384 2*(∫y,orb a y*u y)^2:=by
  have s:=Finset.sum_le_sum fun a ha=>atomb r (a:=a) (Finset.mem_range.1 ha) hu
  --> s : ∑ i ∈ Finset.range 7, oo i 0 16384 2 * (∫ (x : Space), orb i x * u x) ^ 2 ≤ ∑ i ∈ Finset.range 7, ∫ (x : Space), wf i ‖x - PP i‖ * (gradSq u x / 2) + vf i ‖x - PP i‖ * u x ^ 2
  have J:∀w v:Space→ℝ,Weight w→Weight v→Integrable fun x=>w x*(gradSq u x/2)+v x*u x^2:=fun w v _ _=>by unfold gradSq;/-> w v : Space → ℝ;  x✝¹ : Weight w;  x✝ : Weight v  ⊢ Integrable (fun x => w x * ((∑ k, pd (unit k) u x ^ 2) / 2) + v x * u x ^ 2) volume -/ fun_prop
  have I:=fun a (_:a∈Finset.range 7)=>J _ _ (wfw a) (vfw a)
  --> I : ∀ a ∈ Finset.range 7, Integrable (fun x => wf a ‖x - PP a‖ * (gradSq u x / 2) + vf a ‖x - PP a‖ * u x ^ 2) volume
  rw [←integral_finset_sum _ I] at s
  --> s : … ≤ ∫ (a : Space), ∑ i ∈ Finset.range 7, (wf i ‖a - PP i‖ * (gradSq u a / 2) + vf i ‖a - PP i‖ * u a ^ 2) ∂volume
  have v:=VVw
  --> v : Weight VV
  have:_≤form₁ VV u u:=s.trans (integral_mono (integrable_finset_sum _ I) (by fun_prop) fun x=>by
    --> x : Space
    --> ⊢ ∑ i ∈ Finset.range 7, (wf i ‖x - PP i‖ * (gradSq u x / 2) + vf i ‖x - PP i‖ * u x ^ 2) ≤ ∑ k, pd (unit k) u x * pd (unit k) u x / 2 + VV x * (u x * u x)
    simp only [Finset.sum_add_distrib,←Finset.sum_mul,←sq,←Finset.sum_div,VV,gradSq]
    --> ⊢ (∑ i ∈ Finset.range 7, wf i ‖x - PP i‖) * ((∑ k, pd (unit k) u x ^ 2) / 2) + (∑ i ∈ Finset.range 7, vf i ‖x - PP i‖) * u x ^ 2 ≤ (∑ k, pd (unit k) u x ^ 2) / 2 + (∑ i ∈ Finset.range 7, vf i ‖x - PP i‖) * u x ^ 2
    exact add_le_add (mul_le_of_le_one_left (by positivity) (wsum h x)) le_rfl)
  --> this : ∑ i ∈ Finset.range 7, oo i 0 16384 2 * (∫ (x : Space), orb i x * u x) ^ 2 ≤ form₁ VV u u
  simp only [neg_mul,Finset.sum_neg_distrib];/-> ⊢ 0 * ∫ (y : Space), u y ^ 2 ≤ form₁ VV u u + -∑ x ∈ Finset.range 7, oo x 0 16384 2 * (∫ (y : Space), orb x y * u y) ^ 2 -/ linarith
theorem main : Facts → Claim (-63.74572) ∧ ¬Claim (-49.04299) := by
  refine fun h=>⟨(regular_molecule 16 8 nuclei).le_groundEnergy_iff_states.2 fun ψ H=>?_,upper h.Up⟩
  --> h : Facts;  ψ : (Fin 16 → Space) → ℝ;  H : (molecule 16 8 nuclei).IsState ψ
  --> ⊢ -63.74572 ≤ (molecule 16 8 nuclei).energy ψ
  have t:Test ψ:=⟨H.1,H.2.1⟩
  have v:=VVw
  --> v : Weight VV
  have f:=fun s=>filling_squares (up:=8) s (by norm_num) H.2.2.1 t v (fun a _=>orbr a) (fun a ha=>neg_nonneg.2 (h.Rad.2.2.1 a (Finset.mem_range.1 ha) 0 (by simp)).2.2) (oneb h.Geo h.Rad)
  --> f : ∀ (s : ℕ), (↑(spinCount 16 8 s) * 0 - ∑ a ∈ Finset.range 7, -oo a 0 16384 2 * ∫ (y : Space), orb a y ^ 2) * ∫ (x : Config 16), ψ x ^ 2 ≤ ∑ i with spin 8 i = s, ((∫ (x : Config 16), gradSqOf i ψ x) / 2 + ∫ (x : Config 16), VV (x i) * ψ x ^ 2)
  have a:=add_spins (f 0) (f 1)
  --> a : ((↑(spinCount 16 8 0) * 0 - ∑ a ∈ Finset.range 7, -oo a 0 16384 2 * ∫ (y : Space), orb a y ^ 2) * ∫ (x : Config 16), ψ x ^ 2) + (↑(spinCount 16 8 1) * 0 - ∑ a ∈ Finset.range 7, -oo a 0 16384 2 * ∫ (y : Space), orb a y ^ 2) * ∫ (x : Config 16), ψ x ^ 2 ≤ ∑ i, ((∫ (x : Config 16), gradSqOf i ψ x) / 2 + ∫ (x : Config 16), VV (x i) * ψ x ^ 2)
  have b:=Finset.sum_le_sum fun a ha=>mul_le_mul_of_nonneg_left (orbn a) (neg_nonneg.2 (h.Rad.2.2.1 a (Finset.mem_range.1 ha) 0 (by simp)).2.2)
  --> b : ∑ i ∈ Finset.range 7, -oo i 0 16384 2 * ∫ (x : Space), orb i x ^ 2 ≤ ∑ i ∈ Finset.range 7, -oo i 0 16384 2 * nrm i
  have c:_≤_:=h.Main.1
  --> c : -63.74572 ≤ vnn - selfE / 2 - 16 * 0.4987 - 2 * ∑ a ∈ Finset.range 7, -oo a 0 16384 2 * nrm a
  have I:∀i,Integrable fun x=>gradSqOf i ψ x/2:=fun i=>by unfold gradSqOf;/-> i : Fin 16  ⊢ Integrable (fun x => (∑ k, pd (unitOf i k) ψ x ^ 2) / 2) volume -/ fun_prop
  have J:∀i,Integrable fun x=>VV (x i)*ψ x^2:=fun i=>by fun_prop
  have K:∀i∈Finset.univ,Integrable fun x=>gradSqOf i ψ x/2+VV (x i)*ψ x^2:=fun i _=>(I i).add (J i)
  have L:Integrable fun x=>(vnn-selfE/2-16*0.4987)*ψ x^2:=by fun_prop
  have d:∫x,(∑i,(gradSqOf i ψ x/2+VV (x i)*ψ x^2))+(vnn-selfE/2-16*0.4987)*ψ x^2≤(molecule 16 8 nuclei).energy ψ:=by
    refine integral_mono_ae ((integrable_finset_sum _ K).add L) (by simp only [kinetic_eq,molecule,gradSqOf];fun_prop) ?_
    --> ⊢ (fun x => …) ≤ᵐ[volume] fun x => kinetic (molecule 16 8 nuclei).mass ψ x + (molecule 16 8 nuclei).potential x * ψ x ^ 2
    filter_upwards [ae_distinct (N:=16)] with x hx
    --> x : Config 16;  hx : ∀ (i j : Fin 16), i ≠ j → x i ≠ x j
    --> ⊢ ∑ i, (gradSqOf i ψ x / 2 + VV (x i) * ψ x ^ 2) + (vnn - selfE / 2 - 16 * 0.4987) * ψ x ^ 2 ≤ kinetic (molecule 16 8 nuclei).mass ψ x + (molecule 16 8 nuclei).potential x * ψ x ^ 2
    simp only [kinetic_eq,molecule,mul_one,Finset.sum_add_distrib,←Finset.sum_mul]
    --> ⊢ ∑ x_1, gradSqOf x_1 ψ x / 2 + (∑ i, VV (x i)) * ψ x ^ 2 + … ≤ ∑ x_1, gradSqOf x_1 ψ x / 2 + (coulomb nuclei x + nuclearRepulsion nuclei) * ψ x ^ 2
    linarith [mul_le_mul_of_nonneg_right (potb h.Geo x (fun i j=>not_imp_not.1 (hx i j))) (sq_nonneg (ψ x))]
  rw [integral_add (integrable_finset_sum _ K) L,integral_finset_sum _ K,integral_const_mul] at d
  --> d : ∑ i, ∫ (a : Config 16), gradSqOf i ψ a / 2 + VV (a i) * ψ a ^ 2 ∂volume + (vnn - selfE / 2 - 16 * 0.4987) * ∫ (a : Config 16), ψ a ^ 2 ∂volume ≤ (molecule 16 8 nuclei).energy ψ
  simp only [integral_add (I _) (J _),integral_div,H.2.2.2] at d a
  --> d : ∑ x, ((∫ (a : Config 16), gradSqOf x ψ a ∂volume) / 2 + ∫ (a : Config 16), VV (a x) * ψ a ^ 2 ∂volume) + (vnn - selfE / 2 - 16 * 0.4987) * 1 ≤ (molecule 16 8 nuclei).energy ψ
  --> a : … * 1 + … * 1 ≤ …
  linarith
end
```
